# BeH₄⁺ in an optical cavity: bounds proved in Lean

## Problem

I want rigorous lower and upper bounds on the change in the ground-state energy of the cluster BeH₄⁺ when it is put in an optical cavity, in hartree. One mode of light, polarised along y, adds (p² + (ωq − λX)² − ω)/2 to the Hamiltonian, where q and p are the mode's amplitude and momentum, and X is the sum of the electrons' coordinates along its polarisation. In atomic units, ω = 0.17 and λ = 0.0079. The Lean file's other two modes are uncoupled, and change nothing. The change is the energy with the light minus that without it. Otherwise the Hamiltonian is the nonrelativistic Coulomb one, with fixed point nuclei, and the energy includes their repulsion. The Lean file below gives their positions in bohr.

## Result

The exact value is between 0 and 0.0004933025.

## The claim in Lean 4

```lean
import Mathlib

open MeasureTheory

abbrev Space := EuclideanSpace ℝ (Fin 3)

/-- `N` quantum particles: their masses, their potential energy, and a condition on their wave function. -/
structure Particles (N : ℕ) where
  mass : Fin N → ℝ
  potential : (Fin N → Space) → ℝ
  Allowed : ((Fin N → Space) → ℝ) → Prop

def Particles.IsState {N : ℕ} (S : Particles N) (ψ : (Fin N → Space) → ℝ) : Prop :=
  ContDiff ℝ (⊤ : ℕ∞) ψ ∧ HasCompactSupport ψ ∧ S.Allowed ψ ∧ ∫ x, ψ x ^ 2 = 1

noncomputable def kinetic {N : ℕ} (mass : Fin N → ℝ) (ψ : (Fin N → Space) → ℝ)
    (x : Fin N → Space) : ℝ :=
  ∑ i, ∑ k, fderiv ℝ ψ x (Pi.single i (EuclideanSpace.single k 1)) ^ 2 / (2 * mass i)

noncomputable def Particles.energy {N : ℕ} (S : Particles N) (ψ : (Fin N → Space) → ℝ) : ℝ :=
  ∫ x, (kinetic S.mass ψ x + S.potential x * ψ x ^ 2)

noncomputable def Particles.groundEnergy {N : ℕ} (S : Particles N) : ℝ :=
  sInf (S.energy '' {ψ | S.IsState ψ})

/-- The Pauli principle for electrons, of which the first `up` have spin up and the rest spin down. -/
def Pauli {N : ℕ} (up : ℕ) (ψ : (Fin N → Space) → ℝ) : Prop :=
  ∀ i j : Fin N, i ≠ j → (i.val < up ↔ j.val < up) → ∀ x, ψ (x ∘ Equiv.swap i j) = -ψ x

/-- The Coulomb energy of electrons at `x`, among nuclei given as (charge, position). -/
noncomputable def coulomb {N : ℕ} (nuclei : List (ℝ × Space)) (x : Fin N → Space) : ℝ :=
  ∑ i, ((∑ j ∈ Finset.Iio i, 1 / ‖x i - x j‖) - (nuclei.map fun n => n.1 / ‖x i - n.2‖).sum)

/-- The Coulomb repulsion of the nuclei, with each pair counted once. -/
noncomputable def nuclearRepulsion : List (ℝ × Space) → ℝ
  | [] => 0
  | n :: rest => (rest.map fun m => n.1 * m.1 / ‖n.2 - m.2‖).sum + nuclearRepulsion rest

/-- `N` electrons, `up` of them with spin up, among fixed nuclei. -/
noncomputable def molecule (N up : ℕ) (nuclei : List (ℝ × Space)) : Particles N where
  mass _ := 1
  potential x := coulomb nuclei x + nuclearRepulsion nuclei
  Allowed := Pauli up

/-- The same particles, with a further condition on their wave function. -/
def Particles.restrict {N : ℕ} (S : Particles N) (P : ((Fin N → Space) → ℝ) → Prop) : Particles N :=
  { S with Allowed := fun ψ => S.Allowed ψ ∧ P ψ }

/-- The same particles, with `V` added to their potential energy. -/
def Particles.perturb {N : ℕ} (S : Particles N) (V : (Fin N → Space) → ℝ) : Particles N :=
  { S with potential := fun x => S.potential x + V x }

/-- The energy levels, by the min-max principle. They are counted from 0, with multiplicity. -/
noncomputable def Particles.level {N : ℕ} (S : Particles N) (k : ℕ) : ℝ :=
  sInf {E | ∃ ψ : Fin (k + 1) → (Fin N → Space) → ℝ, ∀ c : Fin (k + 1) → ℝ, ∑ a, c a ^ 2 = 1 →
    S.IsState (∑ a, c a • ψ a) ∧ S.energy (∑ a, c a • ψ a) ≤ E}

noncomputable def mean {N : ℕ} (f ψ : (Fin N → Space) → ℝ) : ℝ :=
  ∫ x, f x * ψ x ^ 2

/-- The value of `A` in the ground state, or its least value if there are several: the lower limit of
`A ψ` as the energy of `ψ` tends to the lowest. -/
noncomputable def Particles.groundValue {N : ℕ} (S : Particles N) (A : ((Fin N → Space) → ℝ) → ℝ) : ℝ :=
  sSup {a | ∃ ε > 0, ∀ ψ, S.IsState ψ → S.energy ψ ≤ S.groundEnergy + ε → a ≤ A ψ}

/-- The particles, coupled to three modes of light with frequency `ω`, polarised along the three axes.
The position of an extra, last particle stands for the modes' amplitudes. Their zero-point energy is subtracted. -/
noncomputable def Particles.inCavity {N : ℕ} (S : Particles N) (ω : ℝ) (coupling : Fin 3 → ℝ) :
    Particles (N + 1) where
  mass := Fin.snoc (α := fun _ => ℝ) S.mass 1
  potential x := S.potential (Fin.init x) +
    ∑ k, ((ω * x (Fin.last N) k - coupling k * ∑ i : Fin N, x i.castSucc k) ^ 2 - ω) / 2
  Allowed ψ := ∀ q : Space, S.Allowed fun x => ψ (Fin.snoc (α := fun _ => Space) x q)

noncomputable def nuclei : List (ℝ × Space) :=
  [(4, !₂[0, 0, 0]), (1, !₂[-2.589, 0, -0.836]), (1, !₂[2.589, 0, -0.836]),
   (1, !₂[2.589, 0, 0.836]), (1, !₂[-2.589, 0, 0.836])]

noncomputable def quantity : ℝ :=
  ((molecule 7 4 nuclei).inCavity 0.17 ![0, 0.0079, 0]).groundEnergy - (molecule 7 4 nuclei).groundEnergy

def Claim (bound : ℝ) : Prop :=
  bound ≤ quantity
```

## Numerical facts

These assertions were checked in ball arithmetic. The proof assumes them, as the proposition `Facts` about exact real numbers, with their definitions in the namespace `Numerics`. A body of `...` stands for an array in the certificate.

```python
# Left out here: 63 repetitive lines, which define qm_gauss_derivative, qm_gauss_coefficient, qm_boys_down, qm_hermite_coulomb, qm_expansion, qm_product, qm_overlap, qm_slopes, qm_triple.

def bt(v: Nat, k: Nat) -> Nat:
    return v // 2 ** k % 2
def csg(v: Nat) -> Real:
    return (2 * real(bt(v, 0)) - 1) * (2 * real(bt(v, 1)) - 1) * (2 * real(bt(v, 2)) - 1)


def gc(b: Nat) -> Real: ...
def ga(b: Nat, k: Nat) -> Real: ...
def qq(j: Nat, a: Nat) -> Real: ...
def qp(j: Nat, a: Nat, k: Nat) -> Real: ...
def qv(j: Nat, a: Nat) -> Real: ...
def sw(l: Nat) -> Real: ...
def cg(j: Nat) -> Real: ...
def cd() -> Real: ...
def cq() -> Real: ...
def nj() -> Nat: ...
def pick(k: Nat, x: Real, y: Real, z: Real) -> Real:
    return x if k == 0 else y if k == 1 else z
def flp(s: Nat, k: Nat) -> Real:
    return pick(k, 1 - 2 * real(s % 2), 1, 1 - 2 * real(s // 2))
def nZ(a: Nat) -> Real:
    return real(4) if a == 0 else real(1)
@table(5, 3)
def nX(a: Nat, k: Nat) -> Real:
    return pick(k, 0, 0, 0) if a == 0 else pick(k, -2.589, 0, -0.836) if a == 1 else pick(k, 2.589, 0, -0.836) if a == 2 else pick(k, 2.589, 0, 0.836) if a == 3 else pick(k, -2.589, 0, 0.836)
# Affine enclosures: entries 0..2 are slopes, 3 is the value and 4 the error.
def asc(i: Nat, c: Real) -> Real:
    return abs(c) if i == 4 else c
def akc(i: Nat, c: Real) -> Real:
    return c if i == 3 else 0
def avar(i: Nat, k: Nat, m: Real, r: Real) -> Real:
    return r if i == k else m if i == 3 else 0
def asq(i: Nat, k: Nat, m: Real, r: Real) -> Real:
    return 2 * m * r if i == k else m * m + r * r / 2 if i == 3 else r * r / 2 if i == 4 else 0
def amul(i: Nat, a0: Real, a1: Real, a2: Real, a3: Real, a4: Real, b0: Real, b1: Real, b2: Real, b3: Real, b4: Real) -> Real:
    return a3 * b3 if i == 3 else abs(a3) * b4 + abs(b3) * a4 + (abs(a0) + abs(a1) + abs(a2) + a4) * (abs(b0) + abs(b1) + abs(b2) + b4) if i == 4 else a3 * pick(i, b0, b1, b2) + b3 * pick(i, a0, a1, a2)
def arem(a0: Real, a1: Real, a2: Real, a3: Real, a4: Real) -> Real:
    d = abs(a0) + abs(a1) + abs(a2) + a4
    return d * d / (a3 * a3) / max(1, a3 - d) / 2
def ainv(i: Nat, a0: Real, a1: Real, a2: Real, a3: Real, a4: Real) -> Real:
    return 1 / a3 + arem(a0, a1, a2, a3, a4) if i == 3 else a4 / (a3 * a3) + arem(a0, a1, a2, a3, a4) if i == 4 else -pick(i, a0, a1, a2) / (a3 * a3)
cut = 0.00005
def chordB(lo: Real, hi: Real) -> Real:
    return 1 / (lo * hi * (lo + hi)) if cut < lo else 0
def chordA(lo: Real, hi: Real) -> Real:
    return (lo * lo + lo * hi + hi * hi) / (lo * hi * (lo + hi)) if cut < lo else 1 / cut
# Quadratic minorant of one cloud's potential, tangent at squared distance s.
def hterm(i: Nat, mu: Real, s: Real, x: Real, y: Real, z: Real) -> Real:
    b = boys(1, mu ** 2 * s) * mu ** 2
    return 2 * mu / sqrt(pi) * (boys(0, mu ** 2 * s) + b * (s - x * x - y * y - z * z) if i == 3 else -b if i == 4 else 2 * b * pick(i, x, y, z))
def hquad(j: Nat, l: Nat, x: Real, y: Real, z: Real, h: Real, i: Nat) -> Real:
    return sum(qq(j, a) * hterm(i, 1 / sqrt(sw(l) + qv(j, a)), h * h / 4 + sum((pick(k, x, y, z) - flp(s, k) * qp(j, a, k)) * (pick(k, x, y, z) - flp(s, k) * qp(j, a, k)) for k in range(3)), flp(s, 0) * qp(j, a, 0), flp(s, 1) * qp(j, a, 1), flp(s, 2) * qp(j, a, 2)) for a in range(13) for s in range(4)) - akc(i, 1 / sqrt(2 * pi * sw(l)))
def harm(a: Real, d: Real) -> Real:
    return a / ((a - d) * (a + d)) if d < a else 1000000000
def subcell(j: Nat, x: Real, y: Real, z: Real, r: Real, lam: Real, h0: Real, h1: Real, h2: Real, h3: Real, h4: Real) -> Real:
    @table(3, 5)
    def X(k: Nat, i: Nat) -> Real:
        return avar(i, k, pick(k, x, y, z), r)
    @table(3, 5)
    def XX(k: Nat, i: Nat) -> Real:
        return asq(i, k, pick(k, x, y, z), r)
    @table(7, 5)
    def S(b: Nat, i: Nat) -> Real:
        return akc(i, 1) + sum(asc(i, ga(b, k)) * XX(k, i) for k in range(3))
    @table(7, 5)
    def W(b: Nat, i: Nat) -> Real:
        return ainv(i, S(b, 0), S(b, 1), S(b, 2), S(b, 3), S(b, 4))
    @table(7, 5)
    def YW(b: Nat, i: Nat) -> Real:
        return amul(i, X(1, 0), X(1, 1), X(1, 2), X(1, 3), X(1, 4), W(b, 0), W(b, 1), W(b, 2), W(b, 3), W(b, 4))
    @table(7, 5)
    def YWW(b: Nat, i: Nat) -> Real:
        return amul(i, YW(b, 0), YW(b, 1), YW(b, 2), YW(b, 3), YW(b, 4), W(b, 0), W(b, 1), W(b, 2), W(b, 3), W(b, 4))
    @table(3, 5)
    def P(k: Nat, i: Nat) -> Real:
        return sum(asc(i, -2 * gc(b) * ga(b, k)) * YWW(b, i) for b in range(7))
    @table(3, 5)
    def D(k: Nat, i: Nat) -> Real:
        return amul(i, X(k, 0), X(k, 1), X(k, 2), X(k, 3), X(k, 4), P(k, 0), P(k, 1), P(k, 2), P(k, 3), P(k, 4)) + (sum(asc(i, gc(b)) * W(b, i) for b in range(7)) if k == 1 else 0)
    @table(5)
    def lo(a: Nat) -> Real:
        return sqrt(sum(max(0, abs(pick(k, x, y, z) - nX(a, k)) - r) ** 2 for k in range(3)))
    @table(5)
    def hi(a: Nat) -> Real:
        return sqrt(sum((abs(pick(k, x, y, z) - nX(a, k)) + r) ** 2 for k in range(3)))
    @table(5)
    def T(i: Nat) -> Real:
        return (sum(asc(i, nZ(a)) * (akc(i, -chordA(lo(a), hi(a))) + asc(i, chordB(lo(a), hi(a))) * sum(asq(i, k, pick(k, x, y, z) - nX(a, k), r) for k in range(3))) for a in range(5))
            + (akc(i, h3) + sum(asc(i, pick(k, h0, h1, h2)) * X(k, i) + asc(i, h4) * XX(k, i) for k in range(3)))
            + (asc(i, cd()) * D(1, i) + asc(i, -cq()) * sum(amul(i, D(k, 0), D(k, 1), D(k, 2), D(k, 3), D(k, 4), D(k, 0), D(k, 1), D(k, 2), D(k, 3), D(k, 4)) for k in range(3))
               + asc(i, -cg(j)) * sum(asc(i, gc(b)) * YW(b, i) for b in range(7))))
    return harm(T(3) - T(4) + lam, abs(T(0)) + abs(T(1)) + abs(T(2)))
def cellsum(j: Nat, l: Nat, m: Nat, x: Real, y: Real, z: Real, h: Real, lam: Real) -> Real:
    @table(5)
    def H(i: Nat) -> Real:
        return hquad(j, l, x + h / 2, y + h / 2, z + h / 2, h, i)
    d = h / m
    return sum(subcell(j, x + a * d + d / 2, y + b * d + d / 2, z + c * d + d / 2, d / 2, lam, H(0), H(1), H(2), H(3), H(4)) for a in range(m) for b in range(m) for c in range(m))
assert all(0.001 <= ga(b, k) and ga(b, k) <= 100 for b in range(7) for k in range(3))
assert all(0 <= qq(j, a) and 0 < qv(j, a) for j in range(nj()) for a in range(13))
assert all(0 < sw(l) for l in range(44))
assert sum(abs(gc(b)) for b in range(7)) <= 20

def nc(J: Nat) -> Nat: ...
def nmax() -> Nat: ...
def ca(J: Nat, c: Nat, k: Nat) -> Real: ...
def ch(J: Nat, c: Nat) -> Real: ...
def cka(J: Nat, c: Nat) -> Real: ...
def csub(J: Nat, c: Nat) -> Nat: ...
def cwid(J: Nat, c: Nat) -> Nat: ...
def lab(J: Nat, k: Nat, p: Nat) -> Nat: ...
def fpos(J: Nat, k: Nat, p: Nat) -> Nat: ...
def fmem(J: Nat, k: Nat, e: Nat) -> Nat: ...
def fcnt(J: Nat, k: Nat, e: Nat) -> Nat: ...
def fw(J: Nat, k: Nat, e: Nat) -> Real: ...
def mate(J: Nat, k: Nat, q: Nat) -> Nat: ...
def nrk(J: Nat) -> Nat: ...
def zv(J: Nat, c: Nat, a: Nat) -> Real: ...
def fermi(j: Nat) -> Real: ...
def vtx(J: Nat, q: Nat, k: Nat) -> Real:
    return ca(J, q // 8, k) + real(bt(q % 8, k)) * ch(J, q // 8)
def vsg(J: Nat, q: Nat) -> Real:
    return (real(1) if q // 8 < nc(J) else -1) * csg(q % 8)
def vlab(J: Nat, k: Nat, q: Nat) -> Nat:
    return lab(J, k, 2 * (q // 8) + bt(q % 8, k))
def clam(J: Nat, c: Nat) -> Real:
    return (0.9992 - cka(J, c)) / 2 * (pi / ch(J, c)) ** 2
@table(4 * nj(), nmax())
def csum(J: Nat, c: Nat) -> Real:
    return cellsum(J // 4, cwid(J, c), csub(J, c), ca(J, c, 0), ca(J, c, 1), ca(J, c, 2), ch(J, c), clam(J, c) - fermi(J // 4)) if c < nc(J) else 0
def fB(J: Nat, p: Nat) -> Real:
    return (1 - 2 * real(p % 2)) * ch(J, p // 2) ** 2
def fS(J: Nat, k: Nat, e: Nat, j: Nat) -> Real:
    return sum(fw(J, k, e) * fB(J, 2 * j + s) if lab(J, k, 2 * j + s) == e else 0 for s in range(2))
def fY(J: Nat, k: Nat, p: Nat, j: Nat) -> Real:
    c = p // 2
    e = lab(J, k, p)
    f = lab(J, k, 2 * c + (1 - p % 2))
    return (fB(J, p) if c == j else 0) - ch(J, c) ** 3 / (12 * cka(J, c)) * (2 * fS(J, k, e, j) + fS(J, k, f, j)) if (c == j or lab(J, k, 2 * j) == e or lab(J, k, 2 * j + 1) == e or lab(J, k, 2 * j) == f or lab(J, k, 2 * j + 1) == f) else 0
@table(4 * nj(), 3, 2 * nmax())
def fWB(J: Nat, k: Nat, p: Nat) -> Real:
    return fw(J, k, lab(J, k, p)) * fB(J, p)
def fK(J: Nat, k: Nat, i: Nat, j: Nat) -> Real:
    return sum(fWB(J, k, 2 * i + s) * sum(fY(J, k, fmem(J, k, lab(J, k, 2 * i + s) + l), j) for l in range(fcnt(J, k, lab(J, k, 2 * i + s)))) for s in range(2))
def cdiag(J: Nat, c: Nat) -> Real:
    return ch(J, c) ** 3 * (real(csub(J, c)) ** 3 / csum(J, c) - clam(J, c))
def ztr(J: Nat) -> Real:
    return sum(zv(J, c, a) ** 2 / ch(J, c) ** 3 for a in range(nrk(J)) for c in range(nc(J)))
assert all(0 < ch(J, c) and 0 < cka(J, c) and cka(J, c) <= 0.9992 and 0 < csub(J, c) and cwid(J, c) < 44 and 0 < csum(J, c) and csum(J, c) < 1000000000 for J in range(4 * nj()) for c in range(nc(J)))
assert all(ch(J, nc(J)) == 2097152 and ca(J, nc(J), 0) == 0 and ca(J, nc(J), 1) == -1048576 and ca(J, nc(J), 2) == 0 for J in range(4 * nj()))
assert all(mate(J, 3, q) < (nc(J) + 1) * 8 and mate(J, 3, mate(J, 3, q)) == q and vsg(J, mate(J, 3, q)) == -vsg(J, q) and all(vtx(J, mate(J, 3, q), l) == vtx(J, q, l) for l in range(3)) for J in range(4 * nj()) for q in range((nc(J) + 1) * 8))
assert all(mate(J, k, q) < nc(J) * 8 and mate(J, k, mate(J, k, q)) == q and vlab(J, k, mate(J, k, q)) == vlab(J, k, q) and (csg(mate(J, k, q) % 8) == -csg(q % 8) or fw(J, k, vlab(J, k, q)) == 0 or (flp(J % 4, k) == -1 and vtx(J, q, k) == 0)) and all(vtx(J, mate(J, k, q), l) == vtx(J, q, l) for l in range(3)) for J in range(4 * nj()) for k in range(3) for q in range(nc(J) * 8))
assert all(fpos(J, k, p) < fcnt(J, k, lab(J, k, p)) and fmem(J, k, lab(J, k, p) + fpos(J, k, p)) == p and all(fmem(J, k, lab(J, k, p) + l) < nc(J) * 2 and lab(J, k, fmem(J, k, lab(J, k, p) + l)) == lab(J, k, p) and fpos(J, k, fmem(J, k, lab(J, k, p) + l)) == l for l in range(fcnt(J, k, lab(J, k, p)))) for J in range(4 * nj()) for k in range(3) for p in range(nc(J) * 2))
assert all(psd(nc(J), lambda i, j: sum(fK(J, k, i, j) for k in range(3)) + (cdiag(J, i) if i == j else 0) + sum(zv(J, i, a) * zv(J, j, a) for a in range(nrk(J)))) for J in range(4 * nj()))

def nb() -> Nat: ...
def ba(p: Nat) -> Real: ...
def bc(p: Nat, k: Nat) -> Real: ...
def bco(s: Nat, i: Nat, p: Nat) -> Real: ...
def eup() -> Real: ...
@table(nb(), nb())
def bS(p: Nat, q: Nat) -> Real:
    return prod(qm_overlap(ba(p), bc(p, k), 0, ba(q), bc(q, k), 0) for k in range(3))
@table(nb(), nb())
def bE(p: Nat, q: Nat) -> Real:
    return prod(qm_product(ba(p), bc(p, k), 0, ba(q), bc(q, k), 0, 0) for k in range(3))
@table(nb(), nb(), 3)
def bP(p: Nat, q: Nat, k: Nat) -> Real:
    return (ba(p) * bc(p, k) + ba(q) * bc(q, k)) / (ba(p) + ba(q))
def bT(p: Nat, q: Nat, k: Nat) -> Real:
    return prod(qm_slopes(ba(p), bc(p, j), 0, ba(q), bc(q, j), 0) if j == k else qm_overlap(ba(p), bc(p, j), 0, ba(q), bc(q, j), 0) for j in range(3))
def bV(p: Nat, q: Nat, a: Nat) -> Real:
    return 2 * pi / (ba(p) + ba(q)) * (bE(p, q) * boys(0, (ba(p) + ba(q)) * sum((bP(p, q, k) - nX(a, k)) ** 2 for k in range(3))))
def bH(p: Nat, q: Nat) -> Real:
    return sum(bT(p, q, k) / 2 for k in range(3)) - sum(nZ(a) * bV(p, q, a) for a in range(5))
def bG(p: Nat, q: Nat, r: Nat, s: Nat) -> Real:
    a = ba(p) + ba(q)
    b = ba(r) + ba(s)
    return 2 * pi ** 2 * sqrt(pi / (a + b)) / (a * b) * (bE(p, q) * (bE(r, s) * boys(0, a * b / (a + b) * sum((bP(p, q, k) - bP(r, s, k)) ** 2 for k in range(3)))))
@table(2, 4, 4)
def bW(s: Nat, i: Nat, j: Nat) -> Real:
    return sum(bco(s, j, p) * sum(bS(p, q) * bco(s, i, q) for q in range(nb())) for p in range(nb())) - sum(bW(s, k, j) * bW(s, k, i) / bW(s, k, k) for k in range(i))
@table(2, 4, nb())
def bU(s: Nat, i: Nat, p: Nat) -> Real:
    return (bco(s, i, p) - sum(bW(s, k, i) / sqrt(bW(s, k, k)) * bU(s, k, p) for k in range(i))) / sqrt(bW(s, i, i))
@table(2, nb(), nb())
def bD(s: Nat, p: Nat, q: Nat) -> Real:
    return sum(bU(s, i, p) * bU(s, i, q) for i in range(4 - s))
assert all(0 < ba(p) for p in range(nb()))
assert all(0 < bW(s, i, i) for s in range(2) for i in range(4))
assert sum((bD(0, p, q) + bD(1, p, q)) * bH(p, q) for p in range(nb()) for q in range(nb())) + sum(((bD(0, p, q) + bD(1, p, q)) * (bD(0, r, s) + bD(1, r, s)) - bD(0, p, s) * bD(0, q, r) - bD(1, p, s) * bD(1, q, r)) * bG(p, q, r, s) for p in range(nb()) for q in range(nb()) for r in range(nb()) for s in range(nb())) / 2 < eup()

def eself(j: Nat) -> Real:
    return sum(qq(j, a) * (2 * (1 / sqrt(qv(j, a) + qv(j, b))) / sqrt(pi) * boys(0, (1 / sqrt(qv(j, a) + qv(j, b))) ** 2 * sum((flp(s, k) * qp(j, a, k) - flp(t, k) * qp(j, b, k)) ** 2 for k in range(3)))) * qq(j, b) for a in range(13) for s in range(4) for b in range(13) for t in range(4)) / 2
def elow(j: Nat) -> Real:
    return 7 * fermi(j) - 2 * sum(ztr(4 * j + p) for p in range(4)) - eself(j)
assert all(0 <= cd() and 0 <= cq() and 0 <= cg(j) and fermi(j) <= -(0.001 + 1 / sqrt(2 * pi * sw(0)) + 0.005 * cd() + 0.0001 * cq() + 0.02 * cg(j)) for j in range(nj()))

def rad(j: Nat) -> Real: ...
def cbase() -> Real: ...
mult = 0.085 * cd()
wid = 4 * (cq() - cd() / 2)
def tt(j: Nat) -> Real:
    return cg(j) / (4 * mult)
upper = 0.0079 ** 2 / 4 * (7 / 0.17 + (eup() - cbase()) / mult + 1 / wid)
assert 0 < mult and 0 < wid and 0 < nj() and tt(0) <= rad(0) and 7 * sum(abs(gc(b)) / (2 * sqrt(ga(b, 1))) for b in range(7)) <= tt(nj() - 1)
assert all(cbase() - 2 * mult * (tt(j) ** 2 - rad(j) ** 2) <= elow(j) for j in range(nj()))
assert all(tt(j + 1) - tt(j) <= rad(j) + rad(j + 1) for j in range(nj() - 1))

assert upper < 0.0004933025
```

The certificate's arrays, by value or by size: gc: 7; ga: 7 × 3; qq: 10 × 13; qp: 10 × 13 × 3; qv: 10 × 13; sw: 44; cg: 10; cd = 5.819791942729237; cq = 3.2398232195348835; nj = 10; nmax = 5931; nb = 45; ba: 45; bc: 45 × 3; bco: 2 × 4 × 45; eup = -24.3713175838439; rad: 10; cbase = -19.267515079339844; fermi: 10; nc: 40; nrk: 40; ca: 40 × 5931 × 3; ch: 40 × 5931; cka: 40 × 5931; fw: 40 × 3 × 11862; zv: 40 × 5931 × 3; csub: 40 × 5931; cwid: 40 × 5931; lab: 40 × 3 × 11862; fpos: 40 × 3 × 11862; fmem: 40 × 3 × 11862; fcnt: 40 × 3 × 11862; mate: 40 × 4 × 47448.

## Proof

Comments that start with `-->` or `/->` are Lean's own output: what is new in the first goal and its hypotheses before the next tactic, apart from very long entries. In them, … is a subterm that hasn't changed since that goal or hypothesis was last shown.

```lean
-- Left out here: 1201 repetitive declarations (Config, unit, unitOf, …, rdm₁_add_rdm₁_le).
section
noncomputable section
namespace Cv
open QM Finset Numerics
def cube (a : ℕ → ℝ) (h : ℝ) : Set Space := cuboid (fun k => a k) (fun k => a k + h)
def oct (p : Fin 3 → ℝ) : Set Space := {x | ∀ k, x k < p k}
variable {a : ℕ → ℝ} {h : ℝ} {u f : Space → ℝ}
lemma mcube : MeasurableSet (cube a h) := measurableSet_cuboid
lemma moct (p) : MeasurableSet (oct p) := by unfold oct; /-> ⊢ MeasurableSet {x | ∀ (k : Fin 3), x.ofLp k < p k} -/ measurability
lemma all3 {P : Fin 3 → Prop} : (∀ k, P k) ↔ P 0 ∧ P 1 ∧ P 2 := by simp [Fin.forall_fin_succ]
lemma sum3 (f : ℕ → ℝ) : ∑ k ∈ range 3, f k = f 0 + f 1 + f 2 := by simp [sum_range_succ]
lemma sum2 (f : ℕ → ℝ) : ∑ k ∈ range 2, f k = f 0 + f 1 := by simp [sum_range_succ]
lemma sum4 (f : ℕ → ℝ) : ∑ k ∈ range 4, f k = f 0 + f 1 + f 2 + f 3 := by simp [sum_range_succ]
lemma nsq (x : Space) : ‖x‖^2 = x 0^2 + x 1^2 + x 2^2 := by
  simp [EuclideanSpace.norm_sq_eq, Fin.sum_univ_three]
def cor (a : ℕ → ℝ) (h : ℝ) (v : ℕ) (k : Fin 3) : ℝ := a k + bt v k * h
lemma cube_ind (hh : 0 < h) (f : Space → ℝ) (x) :
    (cube a h).indicator f x = ∑ v ∈ range 8, csg v * (oct (cor a h v)).indicator f x := by
  classical
  obtain ⟨s, hs⟩ : ∃ s : ℝ → ℝ → ℝ, ∀ x p, s x p = if x < p then 1 else 0 := ⟨_, fun _ _ => rfl⟩
  have A (p) : (oct p).indicator f x = (∏ k, s (x k) (p k)) * f x := by
    simp [hs, prod_boole, Set.indicator_apply, oct]
  have B (x a : ℝ) : s x (a+h) - s x a = if a ≤ x ∧ x < a+h then 1 else 0 := by grind
  have C : (cube a h).indicator f x = (∏ k : Fin 3, (s (x k) (a k+h) - s (x k) (a k))) * f x := by
    simp only [B, prod_boole]; /-> ⊢ (cube a h).indicator f x = (if ∀ i ∈ univ, a ↑i ≤ x.ofLp i ∧ x.ofLp i < a ↑i + h then 1 else 0) * f x -/ simp [Set.indicator_apply, cube, cuboid]
  simp [A, C, sum_range_succ, Fin.prod_univ_three, cor, csg, bt]; ring
lemma cube_int (hh : 0 < h) (hf : Integrable f) :
    ∫ x in cube a h, f x = ∑ v ∈ range 8, csg v * ∫ x in oct (cor a h v), f x := by
  simp only [← integral_indicator mcube, cube_ind hh, ← integral_indicator (moct _), ← integral_const_mul]
  --> ⊢ ∫ (x : Space), ∑ v ∈ range 8, csg v * (oct (cor a h v)).indicator f x ∂volume = ∑ x ∈ range 8, ∫ (a_1 : Space), csg x * (oct (cor a h x)).indicator f a_1 ∂volume
  exact integral_finsetSum _ fun _ _ => (hf.indicator (moct _)).const_mul _
lemma oct_zero (hu : Test u) (p : Fin 3 → ℝ) (k) (h0 : ∀ x : Space, x k = p k → u x = 0) :
    ∫ x in oct p, pd (unit k) u x = 0 := by
  classical
  let s : Slice ℝ Space := ⟨ContinuousLinearMap.toSpanSingleton ℝ (unit k), EuclideanSpace.proj k, by simp [unit]⟩
  have e (x t j) : s.put x t j = if j = k then t else x j := by
    by_cases h : j = k <;> simp [s, Slice.put, unit, h]
  rw [← integral_indicator (moct _), ← (s.fubini ((hu.pd _).integrable.indicator (moct p))).2]
  --> ⊢ ∫ (x : Space), ∫ (y : ℝ), (oct p).indicator (pd (unit k) u) (s.put x y) ∂s.rest = 0
  refine integral_eq_zero_of_ae (.of_forall fun x => ?_)
  --> x : Space  ⊢ (fun x => ∫ (y : ℝ), (oct p).indicator (pd (unit k) u) (s.put x y)) x = 0 x
  have d (t) : deriv (fun t => u (s.put x t)) t = pd (unit k) u (s.put x t) := by
    have : HasDerivAt (fun t => s.put x t) (unit k) t := by
      have := (((hasDerivAt_id t).sub_const (x k)).smul_const (unit k)).const_add x
      --> this : HasDerivAt (fun x_1 => x + (id x_1 - x.ofLp k) • unit k) (1 • unit k) t
      rw [one_smul] at this; /-> this : HasDerivAt (fun x_1 => x + (id x_1 - x.ofLp k) • unit k) (unit k) t -/ exact this
    exact (hu.differentiableAt.hasFDerivAt.comp_hasDerivAt t this).deriv
  by_cases H : ∀ j, j ≠ k → x j < p j
  --> H : ∀ (j : Fin 3), j ≠ k → x.ofLp j < p j
  · have m (t) : s.put x t ∈ oct p ↔ t < p k := by simp only [oct, Set.mem_setOf_eq, e]; /-> ⊢ (∀ (k_1 : Fin 3), (if k_1 = k then t else x.ofLp k_1) < p k_1) ↔ t < p k -/ grind
    have := (s.test hu x).compact.integral_Iic_deriv_eq ((s.test hu x).smooth.of_le (by simp)) (p k)
    --> this : ∫ (x_1 : ℝ) in Set.Iic (p k), deriv (fun y => u (s.put x y)) x_1 = u (s.put x (p k))
    rw [h0 _ (by simp [e]), integral_Iic_eq_integral_Iio, ← integral_indicator measurableSet_Iio] at this
    --> this : ∫ (x_1 : ℝ), (Set.Iio (p k)).indicator (deriv fun y => u (s.put x y)) x_1 = 0
    simpa [Set.indicator_apply, m, d] using this
  --> H : ¬∀ (j : Fin 3), j ≠ k → x.ofLp j < p j
  · have m (t) : s.put x t ∉ oct p := by simp only [oct, Set.mem_setOf_eq, e]; /-> ⊢ ¬∀ (k_1 : Fin 3), (if k_1 = k then t else x.ofLp k_1) < p k_1 -/ grind
    simp [m]
@[fun_prop] lemma smooth_coord (k : Fin 3) {n} : ContDiff ℝ n fun x : Space => x k := (EuclideanSpace.proj k : Space →L[ℝ] ℝ).contDiff
lemma oct_lin (hu : Test u) (p : Fin 3 → ℝ) (k) (c d b : ℝ) :
    ∫ x in oct p, ((c + d * (x k - b)) * pd (unit k) u x + d * u x) = (c + d * (p k - b)) * ∫ x in oct p, pd (unit k) u x := by
  have t : Test fun x => (x k - p k) * u x := hu.smooth_mul (by fun_prop)
  have z := oct_zero t p k (by simp +contextual)
  --> z : ∫ (x : Space) in oct p, pd (unit k) (fun x => (x.ofLp k - p k) * u x) x = 0
  have e (x : Space) : (c + d * (x k - b)) * pd (unit k) u x + d * u x = (c + d * (p k - b)) * pd (unit k) u x + d * pd (unit k) (fun x => (x k - p k) * u x) x := by
    rw [pd_mul (by fun_prop) (by fun_prop), pd_sub (by fun_prop) (by fun_prop), pd_coord, pd_const]; simp; /-> ⊢ … = … + d * (u x + (x.ofLp k - p k) * pd (unit k) u x) -/ ring
  simp only [e]
  --> ⊢ ∫ (x : Space) in oct p, (c + d * (p k - b)) * pd (unit k) u x + d * pd (unit k) (fun x => (x.ofLp k - p k) * u x) x = …
  rw [integral_add ((hu.pd _).integrable.const_mul _).restrict ((t.pd _).integrable.const_mul _).restrict]
  --> ⊢ (∫ (a : Space) in oct p, (c + d * (p k - b)) * pd (unit k) u a) + ∫ (a : Space) in oct p, d * pd (unit k) (fun x => (x.ofLp k - p k) * u x) a = …
  simp [integral_const_mul, z]
lemma cube_sub (a h) : ∃ K, IsCompact K ∧ cube a h ⊆ K :=
  ⟨WithLp.toLp 2 '' Set.Icc (fun k : Fin 3 => a k) (fun k => a k + h), isCompact_Icc.image (by fun_prop),
    fun x hx => ⟨x.ofLp, ⟨fun k => (hx k).1, fun k => (hx k).2.le⟩, rfl⟩⟩
lemma ci (hf : Continuous f) : Integrable f (volume.restrict (cube a h)) := by
  obtain ⟨K, h1, h2⟩ := cube_sub a h
  --> K : Set Space;  h1 : IsCompact K;  h2 : cube a h ⊆ K
  exact (hf.continuousOn.integrableOn_compact h1).mono_set h2
lemma cube_pow (hh : 0 < h) (k : Fin 3) (n : ℕ) : ∫ x in cube a h, (x k - a k)^n = h^(n+3)/(n+1) := by
  have e (b : ℝ) (n : ℕ) : ∫ t in Set.Ico b (b+h), (t-b)^n = h^(n+1)/(n+1) := by
    rw [integral_Ico_eq_integral_Ioc, ← intervalIntegral.integral_of_le (by linarith), intervalIntegral.integral_comp_sub_right (fun t => t^n)]; /-> ⊢ ∫ (x : ℝ) in b - b..b + h - b, x ^ n = h ^ (n + 1) / (↑n + 1) -/ simp
  have := integral_cuboid_prod (a := fun k => a k) (b := fun k => a k + h) fun j t => (t - a j)^(if j = k then n else 0)
  --> this : (∫ (x : Space) in cuboid (fun k => a ↑k) fun k => a ↑k + h, ∏ k_1, (x.ofLp k_1 - a ↑k_1) ^ if k_1 = k then n else 0) = ∏ k_1, ∫ (t : ℝ) in Set.Ico (a ↑k_1) (a ↑k_1 + h), (t - a ↑k_1) ^ if k_1 = k then n else 0
  simp only [e] at this
  --> this : (∫ (x : Space) in …, ∏ x_1, (x.ofLp x_1 - a ↑x_1) ^ if x_1 = k then n else 0) = ∏ x, h ^ ((if x = k then n else 0) + 1) / (↑(if x = k then n else 0) + 1)
  refine Eq.trans (by simp [cube]) (this.trans ?_)
  --> ⊢ ∏ x, h ^ ((if x = k then n else 0) + 1) / (↑(if x = k then n else 0) + 1) = h ^ (n + 3) / (↑n + 1)
  rw [Fin.prod_univ_three]; /-> ⊢ h ^ ((if 0 = k then n else 0) + 1) / (↑(if 0 = k then n else 0) + 1) * (h ^ ((if 1 = k then n else 0) + 1) / (↑(if 1 = k then n else 0) + 1)) * (h ^ ((if 2 = k then n else 0) + 1) / (↑(if 2 = k then n else 0) + 1)) = h ^ (n + 3) / (↑n + 1) -/ fin_cases k <;> simp <;> ring
lemma cube_const (hh : 0 < h) (c : ℝ) : ∫ x in cube a h, c = h^3 * c := by
  have := cube_pow (a := a) hh 0 0
  --> this : ∫ (x : Space) in cube a h, (x.ofLp 0 - a ↑0) ^ 0 = h ^ (0 + 3) / (↑0 + 1)
  simp at this; /-> this : volume.real (cube a h) = h ^ 3 -/ simp [this]
lemma cube_flux (hh : 0 < h) (hu : Test u) (k : Fin 3) (σ : ℕ → ℝ) {κ : ℝ} (hk : 0 < κ) :
    (∑ v ∈ range 8, csg v * (σ (bt v k) * ∫ x in oct (cor a h v), pd (unit k) u x))
      - (σ 1 - σ 0) / h * (∫ x in cube a h, u x) - h^3 * (σ 0^2 + σ 0 * σ 1 + σ 1^2) / (6*κ)
      ≤ κ / 2 * ∫ x in cube a h, pd (unit k) u x ^ 2 := by
  set d := (σ 1 - σ 0) / h with hd
  --> ⊢ (… - d * ∫ (x : Space) in cube a h, u x) - … ≤ …
  have c1 := hu.continuous
  --> c1 : Continuous u
  have c2 := (hu.pd (unit k)).continuous
  --> c2 : Continuous (pd (unit k) u)
  have A := cube_int (a := a) (f := fun x => (σ 0 + d * (x k - a k)) * pd (unit k) u x + d * u x) hh (by fun_prop)
  --> A : ∫ (x : Space) in cube a h, (σ 0 + d * (x.ofLp k - a ↑k)) * pd (unit k) u x + d * u x = ∑ v ∈ range 8, csg v * ∫ (x : Space) in oct (cor a h v), (σ 0 + d * (x.ofLp k - a ↑k)) * pd (unit k) u x + d * u x
  have e (v) : σ 0 + d * (cor a h v k - a k) = σ (bt v k) := by
    rcases (show bt v k = 0 ∨ bt v k = 1 from Nat.mod_two_eq_zero_or_one _) with e | e <;> simp [cor, e, hd, hh.ne']
  simp only [oct_lin hu, e] at A
  --> A : … = ∑ x ∈ range 8, csg x * (σ (bt x ↑k) * ∫ (x : Space) in oct (cor a h x), pd (unit k) u x)
  rw [← A]
  --> ⊢ ((∫ (x : Space) in cube a h, (σ 0 + d * (x.ofLp k - a ↑k)) * pd (unit k) u x + d * u x) - d * ∫ (x : Space) in cube a h, u x) - … ≤ …
  have B : ∫ x in cube a h, ((σ 0 + d * (x k - a k)) * pd (unit k) u x + d * u x) ≤ ∫ x in cube a h,
      (κ/2 * pd (unit k) u x^2 + d * u x + (1/(2*κ)) * (σ 0^2 + 2*σ 0*d * (x k - a k)^1 + d^2 * (x k - a k)^2)) := by
    refine integral_mono (ci (by fun_prop)) (ci (by fun_prop)) fun x => ?_
    --> x : Space
    --> ⊢ (σ 0 + d * (x.ofLp k - a ↑k)) * pd (unit k) u x + d * u x ≤ κ / 2 * pd (unit k) u x ^ 2 + d * u x + 1 / (2 * κ) * (σ 0 ^ 2 + 2 * σ 0 * d * (x.ofLp k - a ↑k) ^ 1 + d ^ 2 * (x.ofLp k - a ↑k) ^ 2)
    dsimp only; clear_value d; field_simp
    --> ⊢ (… + d * u x) * κ * 2 ≤ κ * (pd (unit k) u x ^ 2 * κ + d * u x * 2) + (σ 0 * (σ 0 + d * (x.ofLp k - a ↑k) * 2) + d ^ 2 * (x.ofLp k - a ↑k) ^ 2)
    nlinarith [sq_nonneg (κ * pd (unit k) u x - (σ 0 + d * (x k - a k)))]
  conv_rhs at B => simp (disch := exact ci (by fun_prop)) only [integral_add, integral_const_mul, cube_pow hh, cube_const hh]
  --> B : … ≤ ((κ / 2 * ∫ (a : Space) in cube a h, pd (unit k) u a ^ 2) + d * ∫ (a : Space) in cube a h, u a) + 1 / (2 * κ) * (h ^ 3 * σ 0 ^ 2 + 2 * σ 0 * d * (h ^ (1 + 3) / (↑1 + 1)) + d ^ 2 * (h ^ (2 + 3) / (↑2 + 1)))
  rw [sub_le_iff_le_add, sub_le_iff_le_add]
  --> ⊢ ∫ (x : Space) in cube a h, … ≤ (κ / 2 * …) + h ^ 3 * (σ 0 ^ 2 + σ 0 * σ 1 + σ 1 ^ 2) / (6 * κ) + d * ∫ (x : Space) in cube a h, u x
  refine B.trans_eq ?_
  --> ⊢ ((κ / 2 * ∫ (a : Space) in cube a h, pd (unit k) u a ^ 2) + d * ∫ (a : Space) in cube a h, u a) + 1 / (2 * κ) * (h ^ 3 * σ 0 ^ 2 + 2 * σ 0 * d * (h ^ (1 + 3) / (↑1 + 1)) + d ^ 2 * (h ^ (2 + 3) / (↑2 + 1))) = …
  rw [hd]; push_cast; field_simp; /-> ⊢ (κ * ((κ * …) * h + 2 * (σ 1 - σ 0) * ∫ (a : Space) in cube a h, u a) * (1 + 1) * (2 + 1) + h ^ 4 * (σ 0 * (σ 0 * (1 + 1) + 2 * (σ 1 - σ 0)) * (2 + 1) + (σ 1 - σ 0) ^ 2 * (1 + 1))) * 6 = (1 + 1) * (2 + 1) * (h * ((κ ^ 2 * ∫ (a : Space) in cube a h, pd (unit k) u a ^ 2) * 6 + 2 * h ^ 3 * (σ 0 * (σ 0 + σ 1) + σ 1 ^ 2)) + (κ * 2 * (σ 1 - σ 0) * ∫ (a : Space) in cube a h, u a) * 6) -/ ring
lemma cube_poinc (hh : 0 < h) (hu : Test u) :
    (Real.pi/h)^2 * ((∫ x in cube a h, u x^2) - (∫ x in cube a h, u x)^2 / h^3) ≤ ∫ x in cube a h, gradSq u x := by
  have := (expands_cosine_box (a := fun k => a k) (b := fun k => a k + h) (by simp [hh]) hu).le (E := (Real.pi/h)^2) {0} (by
    --> ⊢ ∀ m ∉ {0}, (Real.pi / h) ^ 2 ≤ ∑ k, (↑(m k) * Real.pi / (a ↑k + h - a ↑k)) ^ 2
    intro m hm
    --> m : Fin 3 → ℕ;  hm : m ∉ {0}
    obtain ⟨k, hk⟩ := Function.ne_iff.1 (notMem_singleton.1 hm)
    --> k : Fin 3;  hk : m k ≠ 0 k
    refine le_trans ?_ (single_le_sum (fun _ _ => sq_nonneg _) (mem_univ k))
    --> ⊢ (Real.pi / h) ^ 2 ≤ (↑(m k) * Real.pi / (a ↑k + h - a ↑k)) ^ 2
    have : (1:ℝ) ≤ m k := by exact_mod_cast Nat.pos_of_ne_zero hk
    simp only [add_sub_cancel_left]; gcongr; /-> ⊢ Real.pi ≤ ↑(m k) * Real.pi -/ nlinarith [Real.pi_pos])
  --> this : ((Real.pi / h) ^ 2 * ∫ (x : Space) in cuboid (fun k => a ↑k) fun k => a ↑k + h, u x ^ 2) - ∑ m ∈ {0}, ((Real.pi / h) ^ 2 - ∑ k, (↑(m k) * Real.pi / (a ↑k + h - a ↑k)) ^ 2) * (∫ (x : Space) in cuboid (fun k => a ↑k) fun k => a ↑k + h, (∏ k, cosineMode (a ↑k) (a ↑k + h) (m k) (x.ofLp k)) * u x) ^ 2 ≤ ∫ (x : Space) in cuboid (fun k => a ↑k) fun k => a ↑k + h, gradSq u x
  refine le_trans (le_of_eq ?_) this
  --> ⊢ … = ((Real.pi / h) ^ 2 * ∫ (x : Space) in cuboid (fun k => a ↑k) fun k => a ↑k + h, u x ^ 2) - ∑ m ∈ {0}, ((Real.pi / h) ^ 2 - ∑ k, (↑(m k) * Real.pi / (a ↑k + h - a ↑k)) ^ 2) * (∫ (x : Space) in cuboid (fun k => a ↑k) fun k => a ↑k + h, (∏ k, cosineMode (a ↑k) (a ↑k + h) (m k) (x.ofLp k)) * u x) ^ 2
  have e : (√h^3)^2 = h^3 := by rw [pow_right_comm, Real.sq_sqrt hh.le]
  simp [cosineMode, integral_const_mul, cube, mul_pow, e]; /-> ⊢ (Real.pi / h) ^ 2 * ((∫ (x : Space) in …, u x ^ 2) - (∫ (x : Space) in …, u x) ^ 2 / h ^ 3) = ((Real.pi / h) ^ 2 * ∫ (x : Space) in cuboid (fun k => a ↑k) fun k => a ↑k + h, u x ^ 2) - (Real.pi / h) ^ 2 * ((h ^ 3)⁻¹ * (∫ (x : Space) in cuboid (fun k => a ↑k) fun k => a ↑k + h, u x) ^ 2) -/ ring
lemma cube_grid (hh : 0 < h) {m : ℕ} (hm : 0 < m) (hf : Integrable f) : ∫ x in cube a h, f x =
    ∑ i ∈ range m, ∑ j ∈ range m, ∑ l ∈ range m, ∫ x in cube (fun k => a k + (if k = 0 then i else if k = 1 then j else l : ℕ) * (h/m)) (h/m), f x := by
  have := integral_cuboid_grid (fun k i => a k + i * (h/m)) (fun _ => m) (by intros; gcongr; simp) hf
  --> this : ∫ (x : Space) in cuboid (fun k => a ↑k + ↑0 * (h / ↑m)) fun k => a ↑k + ↑m * (h / ↑m), f x = ∑ m_1 ∈ Fintype.piFinset fun k => range m, ∫ (x : Space) in cuboid (fun k => a ↑k + ↑(m_1 k) * (h / ↑m)) fun k => a ↑k + ↑(m_1 k + 1) * (h / ↑m), f x
  have e : m * (h/m) = h := by field_simp
  simp only [e, Nat.cast_zero, zero_mul, add_zero] at this
  --> this : ∫ (x : Space) in cuboid (fun k => a ↑k) fun k => a ↑k + h, f x = …
  rw [cube, this]; simp only [← sum_product']
  --> ⊢ ∑ m_1 ∈ Fintype.piFinset fun k => range m, ∫ (x : Space) in cuboid (fun k => a ↑k + ↑(m_1 k) * (h / ↑m)) fun k => a ↑k + ↑(m_1 k + 1) * (h / ↑m), f x = ∑ x ∈ range m ×ˢ range m ×ˢ range m, ∫ (x : Space) in cube (fun k => a k + ↑(if k = 0 then x.1 else if k = 1 then x.2.1 else x.2.2) * (h / ↑m)) (h / ↑m), f x
  refine sum_nbij' (fun v => (v 0, v 1, v 2)) (fun p => ![p.1,p.2.1,p.2.2]) (by simp +contextual) (by simp [all3]) (by simp [funext_iff, all3]) (by simp) fun v _ => ?_
  --> v : Fin 3 → ℕ;  x✝ : v ∈ Fintype.piFinset fun k => range m
  --> ⊢ ∫ (x : Space) in cuboid (fun k => a ↑k + ↑(v k) * (h / ↑m)) fun k => a ↑k + ↑(v k + 1) * (h / ↑m), f x = ∫ (x : Space) in cube (fun k => a k + ↑(if k = 0 then (v 0, v 1, v 2).1 else if k = 1 then (v 0, v 1, v 2).2.1 else (v 0, v 1, v 2).2.2) * (h / ↑m)) (h / ↑m), f x
  unfold cube; /-> ⊢ … = ∫ (x : Space) in cuboid (fun k => … ↑k) fun k => (fun k => a k + ↑(if k = 0 then (v 0, v 1, v 2).1 else if k = 1 then (v 0, v 1, v 2).2.1 else (v 0, v 1, v 2).2.2) * (h / ↑m)) ↑k + h / ↑m, f x -/ congr 3 <;> ext k <;> fin_cases k <;> simp <;> ring
lemma cube_harm (hh : 0 < h) (hu : Test u) {V : Space → ℝ} (hV : Weight V) (T : ℕ → ℝ) (α R τ : ℝ) (hR : R = |T 0| + |T 1| + |T 2|) (hα : R < α)
    (H : ∀ (x : Space) (ξ : ℕ → ℝ), (∀ k : Fin 3, |ξ k| ≤ 1 ∧ x k = a k + h/2 + h/2 * ξ k) → α + (T 0 * ξ 0 + T 1 * ξ 1 + T 2 * ξ 2) ≤ V x) :
    -(τ^2 * h^3 * (α/((α-R)*(α+R)))) ≤ ∫ x in cube a h, (V x * u x^2 - 2*τ*u x) := by
  have R0 : 0 ≤ R := by rw [hR]; /-> ⊢ 0 ≤ |T 0| + |T 1| + |T 2| -/ positivity
  have D : 0 < (α-R)*(α+R) := by apply mul_pos <;> linarith
  have key : ∫ x in cube a h, (-(τ^2/((α-R)*(α+R))) * (α - ∑ k : Fin 3, T k * (2/h * (x k - a k)^1 - 1))) ≤ ∫ x in cube a h, (V x * u x^2 - 2*τ*u x) := by
    refine setIntegral_mono_on (ci (by fun_prop)) (Integrable.integrableOn (by fun_prop)) mcube fun x hx => ?_
    --> x : Space;  hx : x ∈ cube a h  ⊢ … ≤ V x * u x ^ 2 - 2 * τ * u x
    obtain ⟨ξ, e⟩ : ∃ ξ : ℕ → ℝ, ∀ k : Fin 3, 2/h * (x k - a k)^1 - 1 = ξ k := ⟨fun k => 2/h * (x (Fin.ofNat 3 k) - a k) - 1, by simp⟩
    have b (k : Fin 3) : |ξ k| ≤ 1 ∧ x k = a k + h/2 + h/2 * ξ k := by
      have : x k = a k + h/2 + h/2 * ξ k := by rw [← e]; field_simp; /-> ⊢ x.ofLp k * 2 = a ↑k * 2 + h + (2 * (x.ofLp k - a ↑k) - h) -/ ring
      have h1 := (hx k).1; have h2 := (hx k).2; dsimp only at h1 h2
      --> h1 : a ↑k ≤ x.ofLp k;  h2 : x.ofLp k < a ↑k + h
      exact ⟨abs_le.2 ⟨by nlinarith, by nlinarith⟩, this⟩
    have c (k) (hk : k < 3) := abs_le.1 (show |T k * ξ k| ≤ |T k| by rw [abs_mul]; /-> ⊢ |T k| * |ξ k| ≤ |T k| -/ exact mul_le_of_le_one_right (abs_nonneg _) (b ⟨k,hk⟩).1)
    --> c : ∀ k < 3, -|T k| ≤ T k * ξ k ∧ T k * ξ k ≤ |T k|
    have v := H x ξ b
    --> v : α + (T 0 * ξ 0 + T 1 * ξ 1 + T 2 * ξ 2) ≤ V x
    simp only [e]; rw [← sum_range (fun k => T k * ξ k), sum3]
    --> ⊢ -(τ ^ 2 / ((α - R) * (α + R))) * (α - (T 0 * ξ 0 + T 1 * ξ 1 + T 2 * ξ 2)) ≤ V x * u x ^ 2 - 2 * τ * u x
    set s := T 0 * ξ 0 + T 1 * ξ 1 + T 2 * ξ 2 with hs
    --> ⊢ -(τ ^ 2 / ((α - R) * (α + R))) * (α - s) ≤ V x * u x ^ 2 - 2 * τ * u x
    have : -R ≤ s ∧ s ≤ R := by constructor <;> linarith [c 0 (by omega), c 1 (by omega), c 2 (by omega)]
    clear_value s
    have p : 0 < α + s := by linarith
    have h1 : 1/(α+s) ≤ (α-s)/((α-R)*(α+R)) := by rw [div_le_div_iff₀ p D]; /-> ⊢ 1 * ((α - R) * (α + R)) ≤ (α - s) * (α + s) -/ nlinarith
    have h2 : 2*τ*u x ≤ (α+s)*u x^2 + τ^2 * (1/(α+s)) := by field_simp; /-> ⊢ 2 * τ * u x * (α + s) ≤ u x ^ 2 * (α + s) ^ 2 + τ ^ 2 -/ nlinarith [sq_nonneg ((α+s)*u x-τ)]
    linear_combination h2 + τ^2 * h1 + u x^2 * v
  refine le_trans (le_of_eq ?_) key
  --> ⊢ … = ∫ (x : Space) in cube a h, -(τ ^ 2 / ((α - R) * (α + R))) * (α - ∑ k, T ↑k * (2 / h * (x.ofLp k - a ↑k) ^ 1 - 1))
  simp (disch := exact ci (by fun_prop)) only [Fin.sum_univ_three, integral_add, integral_sub, integral_const_mul, cube_pow hh, cube_const hh]
  --> ⊢ … = -(τ ^ 2 / ((α - R) * (α + R))) * (h ^ 3 * α - (T ↑0 * (2 / h * (h ^ (1 + 3) / (↑1 + 1)) - h ^ 3 * 1) + T ↑1 * (2 / h * (h ^ (1 + 3) / (↑1 + 1)) - h ^ 3 * 1) + T ↑2 * (2 / h * (h ^ (1 + 3) / (↑1 + 1)) - h ^ 3 * 1)))
  generalize (α-R)*(α+R) = d
  --> d : ℝ  ⊢ -(τ ^ 2 * h ^ 3 * (α / d)) = -(τ ^ 2 / d) * …
  push_cast; field_simp; /-> ⊢ -(τ ^ 2 * α * (1 + 1) / d) = -(τ ^ 2 * (α * (1 + 1) - (2 - (1 + 1)) * (T ↑0 + T ↑1 + T ↑2)) / d) -/ ring
lemma pair_zero (M : ℕ) (f : ℕ → ℝ) (p : ℕ → ℕ) (H : ∀ q < M, p q < M ∧ p (p q) = q ∧ f (p q) = -f q) : ∑ q ∈ range M, f q = 0 := by
  have : ∑ q ∈ range M, -f q = ∑ q ∈ range M, f q := by apply sum_nbij' p p <;> grind
  rw [sum_neg_distrib] at this; /-> this : -∑ x ∈ range M, f x = ∑ q ∈ range M, f q -/ linarith
lemma cube_rapid (a h) : Rapid ((cube a h).indicator fun _ => (1:ℝ)) := by
  refine ⟨measurable_const.indicator mcube, fun n => ?_⟩
  --> n : ℕ  ⊢ ∃ C, ∀ (x : Space), (1 + ‖x‖) ^ n * |(cube a h).indicator (fun x => 1) x| ≤ C
  obtain ⟨K, h1, h2⟩ := cube_sub a h
  --> K : Set Space;  h1 : IsCompact K;  h2 : cube a h ⊆ K
  obtain ⟨C, hC⟩ := h1.exists_bound_of_continuousOn (f := fun x => (1+‖x‖)^n) (by fun_prop)
  --> C : ℝ;  hC : ∀ x ∈ K, ‖(1 + ‖x‖) ^ n‖ ≤ C
  refine ⟨|C|, fun x => ?_⟩
  --> x : Space  ⊢ (1 + ‖x‖) ^ n * |(cube a h).indicator (fun x => 1) x| ≤ |C|
  by_cases hx : x ∈ cube a h <;> simp [hx]
  --> hx : x ∈ cube a h  ⊢ (1 + ‖x‖) ^ n ≤ |C|
  exact (le_abs_self _).trans ((hC x (h2 hx)).trans (le_abs_self _))
end Cv
end
end

-- Module Pot
def Pot.Facts : Prop :=
  (∀ «b» : ℕ, «b» < (7 : ℕ) → (∀ «k» : ℕ, «k» < (3 : ℕ) → (((0.001 : ℝ) ≤ (Numerics.«ga» «b» «k»)) ∧ ((Numerics.«ga» «b» «k») ≤ (100 : ℝ))))) ∧
  (∀ «j» : ℕ, «j» < (Numerics.«nj») → (∀ «a» : ℕ, «a» < (13 : ℕ) → (((0 : ℝ) ≤ (Numerics.«qq» «j» «a»)) ∧ ((0 : ℝ) < (Numerics.«qv» «j» «a»))))) ∧
  (∀ «l» : ℕ, «l» < (44 : ℕ) → ((0 : ℝ) < (Numerics.«sw» «l»))) ∧
  ((∑ «b» ∈ Finset.range (7 : ℕ), (|(Numerics.«gc» «b»)|)) ≤ (20 : ℝ)) ∧
  True
section
noncomputable section
namespace Cv
open QM Finset Numerics
def Enc (ξ : ℕ → ℝ) (v : ℝ) (a : ℕ → ℝ) : Prop := |v - a 3 - (a 0 * ξ 0 + a 1 * ξ 1 + a 2 * ξ 2)| ≤ a 4
section
variable {ξ a b : ℕ → ℝ} {v w : ℝ}
lemma Enc.c (c : ℝ) : Enc ξ c (fun i => akc i c) := by simp [Enc, akc]
lemma Enc.z : Enc ξ 0 (fun i => 0) := by simp [Enc]
lemma Enc.add (h : Enc ξ v a) (g : Enc ξ w b) : Enc ξ (v+w) (fun i => a i + b i) := by
  simp only [Enc, abs_le] at *; /-> h : -a 4 ≤ v - a 3 - (a 0 * ξ 0 + a 1 * ξ 1 + a 2 * ξ 2) ∧ v - a 3 - (a 0 * ξ 0 + a 1 * ξ 1 + a 2 * ξ 2) ≤ a 4;  g : -b 4 ≤ w - b 3 - (b 0 * ξ 0 + b 1 * ξ 1 + b 2 * ξ 2) ∧ w - b 3 - (b 0 * ξ 0 + b 1 * ξ 1 + b 2 * ξ 2) ≤ b 4  ⊢ -(a 4 + b 4) ≤ v + w - (a 3 + b 3) - ((a 0 + b 0) * ξ 0 + (a 1 + b 1) * ξ 1 + (a 2 + b 2) * ξ 2) ∧ v + w - (a 3 + b 3) - ((a 0 + b 0) * ξ 0 + (a 1 + b 1) * ξ 1 + (a 2 + b 2) * ξ 2) ≤ a 4 + b 4 -/ constructor <;> linarith
lemma Enc.s (h : Enc ξ v a) (c : ℝ) : Enc ξ (c*v) (fun i => asc i c * a i) := by
  have := mul_le_mul_of_nonneg_left h (abs_nonneg c)
  --> this : |c| * |v - a 3 - (a 0 * ξ 0 + a 1 * ξ 1 + a 2 * ξ 2)| ≤ |c| * a 4
  rw [← abs_mul] at this
  --> this : |c * (v - a 3 - (a 0 * ξ 0 + a 1 * ξ 1 + a 2 * ξ 2))| ≤ |c| * a 4
  simp [Enc, asc]; refine le_trans (le_of_eq ?_) this; congr 1; /-> ⊢ c * v - c * a 3 - (c * a 0 * ξ 0 + c * a 1 * ξ 1 + c * a 2 * ξ 2) = c * (v - a 3 - (a 0 * ξ 0 + a 1 * ξ 1 + a 2 * ξ 2)) -/ ring
lemma Enc.sum {n} {v : ℕ → ℝ} {a : ℕ → ℕ → ℝ} (h : ∀ k < n, Enc ξ (v k) (a k)) : Enc ξ (∑ k ∈ range n, v k) (fun i => ∑ k ∈ range n, a k i) := by
  induction n with
  --> h : ∀ k < 0, Enc ξ (v k) (a k)  ⊢ Enc ξ (∑ k ∈ range 0, v k) fun i => ∑ k ∈ range 0, a k i
  | zero => exact Enc.z
  --> ih : (∀ k < n, Enc ξ (v k) (a k)) → Enc ξ (∑ k ∈ range n, v k) fun i => ∑ k ∈ range n, a k i
  --> h : ∀ k < n + 1, Enc ξ (v k) (a k)
  --> ⊢ Enc ξ (∑ k ∈ range (n + 1), v k) fun i => ∑ k ∈ range (n + 1), a k i
  | succ n ih => simp only [sum_range_succ]; /-> ⊢ Enc ξ (∑ k ∈ range n, v k + v n) fun i => ∑ k ∈ range n, a k i + a n i -/ exact (ih fun k _ => h k (by omega)).add (h n (by omega))
lemma Enc.var {k} (hk : k < 3) {m r : ℝ} (h : v = m + r * ξ k) : Enc ξ v (fun i => avar i k m r) := by
  interval_cases k <;> simp [Enc, avar, h]
variable (hξ : ∀ k < 3, |ξ k| ≤ 1)
include hξ
lemma Enc.sqr {k} (hk : k < 3) {m r : ℝ} (h : v = m + r * ξ k) : Enc ξ (v^2) (fun i => asq i k m r) := by
  have := mul_le_mul_of_nonneg_left ((sq_le_one_iff_abs_le_one _).2 (hξ k hk)) (sq_nonneg r)
  --> this : r ^ 2 * ξ k ^ 2 ≤ r ^ 2 * 1
  have := sq_nonneg (r * ξ k)
  --> this : 0 ≤ (r * ξ k) ^ 2
  interval_cases k <;> simp [Enc, asq, h, abs_le] <;> constructor <;> linarith
lemma Enc.rad (h : Enc ξ v a) : |v - a 3| ≤ |a 0| + |a 1| + |a 2| + a 4 := by
  have c (k) (hk : k < 3) := abs_le.1 (show |a k * ξ k| ≤ |a k| by rw [abs_mul]; /-> ⊢ |a k| * |ξ k| ≤ |a k| -/ exact mul_le_of_le_one_right (abs_nonneg _) (hξ k hk))
  --> c : ∀ k < 3, -|a k| ≤ a k * ξ k ∧ a k * ξ k ≤ |a k|
  rw [abs_le]; /-> ⊢ -(|a 0| + |a 1| + |a 2| + a 4) ≤ v - a 3 ∧ v - a 3 ≤ |a 0| + |a 1| + |a 2| + a 4 -/ constructor <;> linarith [c 0 (by omega), c 1 (by omega), c 2 (by omega), abs_le.1 h]
lemma Enc.mul (h : Enc ξ v a) (g : Enc ξ w b) : Enc ξ (v*w) (fun i => amul i (a 0) (a 1) (a 2) (a 3) (a 4) (b 0) (b 1) (b 2) (b 3) (b 4)) := by
  have h1 := mul_le_mul (h.rad hξ) (g.rad hξ) (abs_nonneg _) ((abs_nonneg _).trans (h.rad hξ))
  --> h1 : |v - a 3| * |w - b 3| ≤ (|a 0| + |a 1| + |a 2| + a 4) * (|b 0| + |b 1| + |b 2| + b 4)
  have h2 := mul_le_mul_of_nonneg_left h (abs_nonneg (b 3))
  --> h2 : |b 3| * |v - a 3 - (a 0 * ξ 0 + a 1 * ξ 1 + a 2 * ξ 2)| ≤ |b 3| * a 4
  have h3 := mul_le_mul_of_nonneg_left g (abs_nonneg (a 3))
  --> h3 : |a 3| * |w - b 3 - (b 0 * ξ 0 + b 1 * ξ 1 + b 2 * ξ 2)| ≤ |a 3| * b 4
  rw [← abs_mul, abs_le] at h1 h2 h3
  --> h1 : -((|a 0| + |a 1| + |a 2| + a 4) * (|b 0| + |b 1| + |b 2| + b 4)) ≤ (v - a 3) * (w - b 3) ∧ (v - a 3) * (w - b 3) ≤ …
  --> h2 : -(|b 3| * a 4) ≤ b 3 * (v - a 3 - (a 0 * ξ 0 + a 1 * ξ 1 + a 2 * ξ 2)) ∧ b 3 * (v - a 3 - (a 0 * ξ 0 + a 1 * ξ 1 + a 2 * ξ 2)) ≤ |b 3| * a 4
  --> h3 : -(|a 3| * b 4) ≤ a 3 * (w - b 3 - (b 0 * ξ 0 + b 1 * ξ 1 + b 2 * ξ 2)) ∧ a 3 * (w - b 3 - (b 0 * ξ 0 + b 1 * ξ 1 + b 2 * ξ 2)) ≤ |a 3| * b 4
  simp [Enc, amul, pick, abs_le]; constructor <;> linarith
lemma Enc.inv (h : Enc ξ v a) (hv : 1 ≤ v) (ha : 0 < a 3) : Enc ξ v⁻¹ (fun i => ainv i (a 0) (a 1) (a 2) (a 3) (a 4)) := by
  have r := abs_le.1 (h.rad hξ)
  --> r : -(|a 0| + |a 1| + |a 2| + a 4) ≤ v - a 3 ∧ v - a 3 ≤ |a 0| + |a 1| + |a 2| + a 4
  have h1 : (v - a 3)^2/(a 3 * a 3)/v/2 ≤ arem (a 0) (a 1) (a 2) (a 3) (a 4) := by
    simp only [arem, ← sq]
    --> ⊢ (v - a 3) ^ 2 / a 3 ^ 2 / v / 2 ≤ (|a 0| + |a 1| + |a 2| + a 4) ^ 2 / a 3 ^ 2 / max 1 (a 3 - (|a 0| + |a 1| + |a 2| + a 4)) / 2
    gcongr ?_ / _ / ?_ / 2
    --> ⊢ (v - a 3) ^ 2 ≤ (|a 0| + |a 1| + |a 2| + a 4) ^ 2
    · exact sq_le_sq' r.1 r.2
    --> ⊢ max 1 (a 3 - (|a 0| + |a 1| + |a 2| + a 4)) ≤ v
    · exact max_le (by simpa) (by linarith)
  have h0 : 0 ≤ (v - a 3)^2/(a 3 * a 3)/v/2 := by positivity
  have e : v⁻¹ = (a 3)⁻¹ - (v - a 3)/(a 3*a 3) + (v - a 3)^2/(a 3 * a 3)/v := by field_simp; /-> ⊢ a 3 ^ 2 = v * (a 3 - (v - a 3)) + (v - a 3) ^ 2 -/ ring
  have h2 := abs_le.1 h
  --> h2 : -a 4 ≤ v - a 3 - (a 0 * ξ 0 + a 1 * ξ 1 + a 2 * ξ 2) ∧ v - a 3 - (a 0 * ξ 0 + a 1 * ξ 1 + a 2 * ξ 2) ≤ a 4
  simp [Enc, ainv, pick, abs_le]; constructor
  --> ⊢ -arem (a 0) (a 1) (a 2) (a 3) (a 4) ≤ v⁻¹ - ((a 3)⁻¹ + arem (a 0) (a 1) (a 2) (a 3) (a 4)) - (-a 0 / (a 3 * a 3) * ξ 0 + -a 1 / (a 3 * a 3) * ξ 1 + -a 2 / (a 3 * a 3) * ξ 2) + a 4 / (a 3 * a 3)
  · linear_combination 2*h0 - e + (a 3*a 3)⁻¹ * h2.2
  --> ⊢ v⁻¹ ≤ a 4 / (a 3 * a 3) + arem (a 0) (a 1) (a 2) (a 3) (a 4) + (-a 0 / (a 3 * a 3) * ξ 0 + -a 1 / (a 3 * a 3) * ξ 1 + -a 2 / (a 3 * a 3) * ξ 2) + ((a 3)⁻¹ + arem (a 0) (a 1) (a 2) (a 3) (a 4))
  · linear_combination 2*h1 + e + (a 3*a 3)⁻¹ * h2.1
end
def co (x : Space) (k : ℕ) : ℝ := pick k (x 0) (x 1) (x 2)
@[simp] lemma co0 (x) : co x 0 = x 0 := rfl
@[simp] lemma co1 (x) : co x 1 = x 1 := rfl
@[simp] lemma co2 (x) : co x 2 = x 2 := rfl
def pt (a : ℕ → ℝ) : Space := !₂[a 0, a 1, a 2]
lemma dsq (x : Space) (a) : ‖x - pt a‖^2 = ∑ k ∈ range 3, (co x k - a k)^2 := by simp [nsq, sum3, pt]
def den (b : ℕ) (x : Space) : ℝ := 1 + ∑ k ∈ range 3, ga b k * co x k^2
def gg (x : Space) : ℝ := ∑ b ∈ range 7, gc b * (co x 1 * (den b x)⁻¹)
def gD (k : ℕ) (x : Space) : ℝ := co x k * (∑ b ∈ range 7, (-2 * gc b * ga b k) * (co x 1 * (den b x)⁻¹ * (den b x)⁻¹)) + if k = 1 then ∑ b ∈ range 7, gc b * (den b x)⁻¹ else 0
def Vg (c : ℝ) (x : Space) : ℝ := cd * gD 1 x + -cq * (∑ k ∈ range 3, gD k x * gD k x) + -c * gg x
def Vn (x : Space) : ℝ := ∑ a ∈ range 5, nZ a * (cut / 4 * (1/‖x - pt (nX a)‖^2) - 1/‖x - pt (nX a)‖)
def Vl (j l : ℕ) (x : Space) : ℝ := (∑ a ∈ range 13, ∑ s ∈ range 4, qq j a * softCoulomb (1/√(sw l + qv j a)) ‖x - pt fun k => flp s k * qp j a k‖) - 1/√(2*Real.pi*sw l)
def Vh (j : ℕ) (x : Space) : ℝ := (range 44).sup' (by simp) fun l => Vl j l x
def VV (j : ℕ) (x : Space) : ℝ := Vn x + Vh j x + Vg (cg j) x
lemma le_Vh (j x) {l} (h : l < 44) : Vl j l x ≤ Vh j x := le_sup' (fun l => Vl j l x) (mem_range.2 h)
lemma chord {r lo hi : ℝ} (h0 : 0 ≤ r) (h1 : lo ≤ r) (h2 : r ≤ hi) : -chordA lo hi + chordB lo hi * r^2 ≤ cut/4*(1/r^2) - 1/r := by
  have c : 0 < cut := by norm_num [cut]
  unfold chordA chordB; split_ifs with h
  --> h : cut < lo
  --> ⊢ -((lo * lo + lo * hi + hi * hi) / (lo * hi * (lo + hi))) + 1 / (lo * hi * (lo + hi)) * r ^ 2 ≤ cut / 4 * (1 / r ^ 2) - 1 / r
  · have l : 0 < lo := by linarith
    have : 0 < r := by linarith
    have : 0 < hi := by linarith
    have p : 0 ≤ (r-lo)*(hi-r)*((r+lo+hi)/(r*lo*hi*(lo+hi))) + cut/4*(1/r^2) :=
      add_nonneg (mul_nonneg (mul_nonneg (by linarith) (by linarith)) (by positivity)) (by positivity)
    rw [← sub_nonneg]; refine p.trans_eq ?_; field_simp; /-> ⊢ r * (r - lo) * (hi - r) * (r + lo + hi) * 4 + lo * hi * (lo + hi) * cut = lo * hi * (lo + hi) * (cut - r * 4) - r ^ 2 * 4 * (-(lo * (lo + hi) + hi ^ 2) + r ^ 2) -/ ring
  --> h : ¬cut < lo  ⊢ -(1 / cut) + 0 * r ^ 2 ≤ cut / 4 * (1 / r ^ 2) - 1 / r
  · rw [← one_div_pow]; generalize 1/r = t; norm_num [cut]; /-> t : ℝ  ⊢ t ≤ 1 / 80000 * t ^ 2 + 20000 -/ nlinarith [sq_nonneg (t-40000)]
lemma boys_tan (x y : ℝ) : boys 0 y - (x-y) * boys 1 y ≤ boys 0 x := by
  unfold boys
  rw [← intervalIntegral.integral_const_mul, ← intervalIntegral.integral_sub]
  apply intervalIntegral.integral_mono_on zero_le_one
  --> ⊢ IntervalIntegrable (fun u => u ^ (2 * 0) * Real.exp (-y * u ^ 2) - (x - y) * (u ^ (2 * 1) * Real.exp (-y * u ^ 2))) volume 0 1
  any_goals exact Continuous.intervalIntegrable (by fun_prop) _ _
  --> ⊢ ∀ x_1 ∈ Set.Icc 0 1, … ≤ x_1 ^ (2 * 0) * Real.exp (-x * x_1 ^ 2)
  intro t _
  --> t : ℝ;  a✝ : t ∈ Set.Icc 0 1
  --> ⊢ t ^ (2 * 0) * Real.exp (-y * t ^ 2) - (x - y) * (t ^ (2 * 1) * Real.exp (-y * t ^ 2)) ≤ t ^ (2 * 0) * Real.exp (-x * t ^ 2)
  rw [show -x*t^2 = -y*t^2 + (y-x)*t^2 by ring, Real.exp_add]
  --> ⊢ … ≤ t ^ (2 * 0) * (Real.exp (-y * t ^ 2) * Real.exp ((y - x) * t ^ 2))
  linear_combination Real.exp (-y*t^2) * Real.add_one_le_exp ((y-x)*t^2)
def qev (H : ℕ → ℝ) (x : Space) : ℝ := H 3 + ∑ k ∈ range 3, (pick k (H 0) (H 1) (H 2) * co x k + H 4 * co x k^2)
lemma qev_sum (n) (H : ℕ → ℕ → ℝ) (x) : qev (fun i => ∑ a ∈ range n, H a i) x = ∑ a ∈ range n, qev (H a) x := by
  simp [qev, sum3, pick, sum_add_distrib, sum_mul]
lemma nZ_pos (a) : 0 ≤ nZ a := by unfold nZ; split_ifs <;> norm_num
lemma harm_nn {a d : ℝ} (h : 0 ≤ d) : 0 ≤ harm a d := by
  unfold harm; split_ifs
  --> h✝ : d < a  ⊢ 0 ≤ a / ((a - d) * (a + d))
  · apply div_nonneg _ (mul_nonneg _ _) <;> linarith
  --> h✝ : ¬d < a  ⊢ 0 ≤ 1000000000
  · norm_num
variable (F : Pot.Facts)
include F
lemma ga_pos {b k} (hb : b < 7) (hk : k < 3) : 0 < ga b k := by linarith [(F.1 b hb k hk).1]
lemma den_ge {b} (hb : b < 7) (x) : 1 ≤ den b x :=
  le_add_of_nonneg_right (sum_nonneg fun k hk => mul_nonneg (ga_pos F hb (mem_range.1 hk)).le (sq_nonneg _))
lemma hquad_le {j} (hj : j < nj) (l a b c h x) : qev (hquad j l a b c h) x ≤ Vl j l x := by
  have e (H : ℕ → ℝ) (c) : qev (fun i => H i - akc i c) x = qev H x - c := by simp [qev, akc]; /-> ⊢ H 3 - c + ∑ x_1 ∈ range 3, (pick x_1 (H 0) (H 1) (H 2) * co x x_1 + H 4 * co x x_1 ^ 2) = H 3 + ∑ x_1 ∈ range 3, (pick x_1 (H 0) (H 1) (H 2) * co x x_1 + H 4 * co x x_1 ^ 2) - c -/ ring
  have t (q μ s : ℝ) (p : ℕ → ℝ) (hq : 0 ≤ q) (hμ : 0 ≤ μ) : qev (fun i => q * hterm i μ s (p 0) (p 1) (p 2)) x ≤ q * softCoulomb μ ‖x - pt p‖ := by
    rw [softCoulomb_eq_boys]
    --> ⊢ qev (fun i => q * hterm i μ s (p 0) (p 1) (p 2)) x ≤ q * (2 * μ / √Real.pi * boys 0 (μ ^ 2 * ‖x - pt p‖ ^ 2))
    grw [← boys_tan _ (μ^2*s)]
    --> ⊢ … ≤ q * (2 * μ / √Real.pi * (boys 0 (μ ^ 2 * s) - (μ ^ 2 * ‖x - pt p‖ ^ 2 - μ ^ 2 * s) * boys 1 (μ ^ 2 * s)))
    apply le_of_eq; simp [dsq, qev, sum3, hterm, pick]; ring
  unfold hquad Vl
  rw [e]; simp only [qev_sum]
  exact sub_le_sub_right (sum_le_sum fun a ha => sum_le_sum fun s _ => t _ _ _ (fun k => flp s k * qp j a k) (F.2.1 j hj a (mem_range.1 ha)).1 (by positivity)) _
lemma sub_spec (j x y z r lam) (hr : 0 < r) (H : ℕ → ℝ) (hH : ∀ x, qev H x ≤ Vh j x) : ∃ T : ℕ → ℝ,
    subcell j x y z r lam (H 0) (H 1) (H 2) (H 3) (H 4) = harm (T 3 - T 4 + lam) (|T 0| + |T 1| + |T 2|) ∧
    ∀ (p : Space) (ξ : ℕ → ℝ), (∀ k < 3, |ξ k| ≤ 1) → (∀ k < 3, co p k = pick k x y z + r * ξ k) → T 3 - T 4 + (T 0 * ξ 0 + T 1 * ξ 1 + T 2 * ξ 2) ≤ VV j p := by
  unfold subcell
  extract_lets X XX S W YW YWW P D lo hi T
  --> X XX S W YW YWW P D : ℕ → ℕ → ℝ;  lo hi T : ℕ → ℝ
  --> ⊢ ∃ T_1, … = harm (T_1 3 - T_1 4 + lam) (|T_1 0| + |T_1 1| + |T_1 2|) ∧ ∀ (p : Space) (ξ : ℕ → ℝ), (∀ k < 3, |ξ k| ≤ 1) → … → T_1 3 - T_1 4 + (T_1 0 * ξ 0 + T_1 1 * ξ 1 + T_1 2 * ξ 2) ≤ VV j p
  refine ⟨T, rfl, fun p ξ hξ hp => ?_⟩
  --> p : Space;  ξ : ℕ → ℝ;  hξ : ∀ k < 3, |ξ k| ≤ 1;  hp : ∀ k < 3, co p k = pick k x y z + r * ξ k
  --> ⊢ T 3 - T 4 + (T 0 * ξ 0 + T 1 * ξ 1 + T 2 * ξ 2) ≤ VV j p
  have eX (k hk) : Enc ξ _ (X k) := .var hk (hp k hk)
  --> eX : ∀ k < 3, Enc ξ (co p k) (X k)
  have eXX (k hk) : Enc ξ _ (XX k) := .sqr hξ hk (hp k hk)
  --> eXX : ∀ k < 3, Enc ξ (co p k ^ 2) (XX k)
  have eS (b) : Enc ξ (den b p) (S b) := (Enc.c 1).add (Enc.sum fun k hk => (eXX k hk).s (ga b k))
  have eW (b) (hb : b < 7) : Enc ξ _ (W b) := (eS b).inv hξ (den_ge F hb p) (by
    --> b : ℕ;  hb : b < 7  ⊢ 0 < S b 3
    have := @ga_pos F b 0 hb (by omega); have := @ga_pos F b 1 hb (by omega); have := @ga_pos F b 2 hb (by omega)
    --> this✝¹ : 0 < ga b 0;  this✝ : 0 < ga b 1;  this : 0 < ga b 2
    simp [S, XX, sum3, akc, asc, asq, ← sq]; /-> ⊢ 0 < 1 + (ga b 0 * (pick 0 x y z ^ 2 + r ^ 2 / 2) + ga b 1 * (pick 1 x y z ^ 2 + r ^ 2 / 2) + ga b 2 * (pick 2 x y z ^ 2 + r ^ 2 / 2)) -/ positivity)
  --> eW : ∀ b < 7, Enc ξ (den b p)⁻¹ (W b)
  have eY (b hb) : Enc ξ _ (YW b) := (eX 1 (by omega)).mul hξ (eW b hb)
  --> eY : ∀ b < 7, Enc ξ (co p 1 * (den b p)⁻¹) (YW b)
  have eYY (b hb) : Enc ξ _ (YWW b) := (eY b hb).mul hξ (eW b hb)
  --> eYY : ∀ b < 7, Enc ξ (co p 1 * (den b p)⁻¹ * (den b p)⁻¹) (YWW b)
  have eP (k) : Enc ξ _ (P k) := Enc.sum fun b hb => (eYY b hb).s (-2 * gc b * ga b k)
  --> eP : ∀ (k : ℕ), Enc ξ (∑ k_1 ∈ range 7, -2 * gc k_1 * ga k_1 k * (co p 1 * (den k_1 p)⁻¹ * (den k_1 p)⁻¹)) (P k)
  have eD (k) (hk : k < 3) : Enc ξ (gD k p) (D k) := by
    refine ((eX k hk).mul hξ (eP k)).add ?_
    --> ⊢ Enc ξ (if k = 1 then ∑ b ∈ range 7, gc b * (den b p)⁻¹ else 0) fun i => if k = 1 then ∑ b ∈ range 7, asc i (gc b) * W b i else 0
    split_ifs
    --> h✝ : k = 1  ⊢ Enc ξ (∑ b ∈ range 7, gc b * (den b p)⁻¹) fun i => ∑ b ∈ range 7, asc i (gc b) * W b i
    exacts [Enc.sum fun b hb => (eW b hb).s (gc b), Enc.z]
  have e3 : Enc ξ (Vg (cg j) p) _ := (((eD 1 (by omega)).s cd).add ((Enc.sum fun k hk => (eD k hk).mul hξ (eD k hk)).s (-cq))).add ((Enc.sum fun b hb => (eY b hb).s (gc b)).s (-cg j))
  --> e3 : Enc ξ (Vg (cg j) p) fun i => asc i cd * D 1 i + asc i (-cq) * ∑ k ∈ range 3, amul i (D k 0) (D k 1) (D k 2) (D k 3) (D k 4) (D k 0) (D k 1) (D k 2) (D k 3) (D k 4) + asc i (-cg j) * ∑ k ∈ range 7, asc i (gc k) * YW k i
  have e2 : Enc ξ (qev H p) _ := (Enc.c (H 3)).add (Enc.sum fun k hk => ((eX k hk).s (pick k (H 0) (H 1) (H 2))).add ((eXX k hk).s (H 4)))
  --> e2 : Enc ξ (qev H p) fun i => akc i (H 3) + ∑ k ∈ range 3, (asc i (pick k (H 0) (H 1) (H 2)) * X k i + asc i (H 4) * XX k i)
  have e0 (a k) (hk : k < 3) := Enc.sqr hξ hk (show co p k - nX a k = pick k x y z - nX a k + r * ξ k by linarith [hp k hk])
  --> e0 : ∀ (a k : ℕ), k < 3 → Enc ξ ((co p k - nX a k) ^ 2) fun i => asq i k (pick k x y z - nX a k) r
  have e1 := Enc.sum (n := 5) fun a _ => ((Enc.c (-chordA (lo a) (hi a))).add ((Enc.sum (e0 a)).s (chordB (lo a) (hi a)))).s (nZ a)
  --> e1 : Enc ξ (∑ k ∈ range 5, nZ k * (-chordA (lo k) (hi k) + chordB (lo k) (hi k) * ∑ k_1 ∈ range 3, (co p k_1 - nX k k_1) ^ 2)) fun i => ∑ k ∈ range 5, asc i (nZ k) * (akc i (-chordA (lo k) (hi k)) + asc i (chordB (lo k) (hi k)) * ∑ k_1 ∈ range 3, asq i k_1 (pick k_1 x y z - nX k k_1) r)
  have eT : Enc ξ _ T := (e1.add e2).add e3
  --> eT : Enc ξ (∑ k ∈ range 5, nZ k * (-chordA (lo k) (hi k) + chordB (lo k) (hi k) * ∑ k_1 ∈ range 3, (co p k_1 - nX k k_1) ^ 2) + qev H p + Vg (cg j) p) T
  have b (a k) (hk : k ∈ range 3) := abs_le.1 (show |(|co p k - nX a k|) - (|pick k x y z - nX a k|)| ≤ r by
    refine (abs_abs_sub_abs_le_abs_sub _ _).trans ?_
    --> ⊢ |co p k - nX a k - (pick k x y z - nX a k)| ≤ r
    simpa [hp k (mem_range.1 hk), abs_of_pos hr, hr] using hξ k (mem_range.1 hk))
  --> b : ∀ (a k : ℕ), k ∈ range 3 → -r ≤ |co p k - nX a k| - |pick k x y z - nX a k| ∧ |co p k - nX a k| - |pick k x y z - nX a k| ≤ r
  have : ∑ a ∈ range 5, nZ a * (-chordA (lo a) (hi a) + chordB (lo a) (hi a) * ∑ k ∈ range 3, (co p k - nX a k)^2) ≤ Vn p := by
    refine sum_le_sum fun a _ => mul_le_mul_of_nonneg_left ?_ (nZ_pos a)
    --> a : ℕ;  x✝ : a ∈ range 5
    --> ⊢ -chordA (lo a) (hi a) + … ≤ cut / 4 * (1 / ‖p - pt (nX a)‖ ^ 2) - 1 / ‖p - pt (nX a)‖
    rw [← dsq]
    --> ⊢ -chordA (lo a) (hi a) + chordB (lo a) (hi a) * ‖p - pt (nX a)‖ ^ 2 ≤ …
    apply chord (norm_nonneg _) <;> rw [← Real.sqrt_sq (norm_nonneg _), dsq] <;>
      refine Real.sqrt_le_sqrt (sum_le_sum fun k hk => ?_) <;> rw [← sq_abs (co p k - _)] <;> refine pow_le_pow_left₀ (by positivity) ?_ 2
    --> k : ℕ;  hk : k ∈ range 3  ⊢ max 0 (|pick k x y z - nX a k| - r) ≤ |co p k - nX a k|
    · exact max_le (abs_nonneg _) (by linarith [b a k hk])
    --> k : ℕ;  hk : k ∈ range 3  ⊢ |co p k - nX a k| ≤ |pick k x y z - nX a k| + r
    · linarith [b a k hk]
  unfold VV; /-> ⊢ T 3 - T 4 + (T 0 * ξ 0 + T 1 * ξ 1 + T 2 * ξ 2) ≤ Vn p + Vh j p + Vg (cg j) p -/ linarith [(abs_le.1 eT).1, hH p]
lemma cell_spec {j l m} (hj : j < nj) (hl : l < 44) (hm : 0 < m) (a : ℕ → ℝ) {h lam : ℝ} (hh : 0 < h) (hV : Weight (VV j))
    (hs : cellsum j l m (a 0) (a 1) (a 2) h lam < 1000000000) {u : Space → ℝ} (hu : Test u) (τ : ℝ) :
    -(τ^2 * (h/m)^3 * cellsum j l m (a 0) (a 1) (a 2) h lam) ≤ ∫ x in cube a h, ((VV j x + lam) * u x^2 - 2*τ*u x) := by
  have nn (x y z r a b c d e) : 0 ≤ subcell j x y z r lam a b c d e := harm_nn (by positivity)
  rw [cube_grid hh hm (by fun_prop)]
  --> ⊢ … ≤ ∑ i ∈ range m, ∑ j_1 ∈ range m, ∑ l ∈ range m, ∫ (x : Space) in cube (fun k => a k + ↑(if k = 0 then i else if k = 1 then j_1 else l) * (h / ↑m)) (h / ↑m), …
  simp only [cellsum] at hs ⊢
  simp only [mul_sum, ← sum_neg_distrib]
  refine sum_le_sum fun i hi => sum_le_sum fun k hk => sum_le_sum fun n hn => ?_
  --> i : ℕ;  hi : i ∈ range m;  k : ℕ;  hk : k ∈ range m;  n : ℕ;  hn : n ∈ range m  ⊢ (long)
  have s1 := lt_of_le_of_lt (by exact single_le_sum (fun _ _ => sum_nonneg fun _ _ => sum_nonneg fun _ _ => nn ..) hi) hs
  have s2 := lt_of_le_of_lt (by exact single_le_sum (fun _ _ => sum_nonneg fun _ _ => nn ..) hk) s1
  have s3 := lt_of_le_of_lt (by exact single_le_sum (fun _ _ => nn ..) hn) s2
  obtain ⟨T, e, hT⟩ := sub_spec F j (a 0 + i*(h/m) + h/m/2) (a 1 + k*(h/m) + h/m/2) (a 2 + n*(h/m) + h/m/2) (h/m/2) lam (by positivity) _
    fun x => (hquad_le F hj l (a 0+h/2) (a 1+h/2) (a 2+h/2) h x).trans (le_Vh j x hl)
  --> T : ℕ → ℝ
  --> hT : ∀ (p : Space) (ξ : ℕ → ℝ), (∀ k < 3, |ξ k| ≤ 1) → (∀ k_1 < 3, co p k_1 = pick k_1 (a 0 + ↑i * (h / ↑m) + h / ↑m / 2) (a 1 + ↑k * (h / ↑m) + h / ↑m / 2) (a 2 + ↑n * (h / ↑m) + h / ↑m / 2) + h / ↑m / 2 * ξ k_1) → T 3 - T 4 + (T 0 * ξ 0 + T 1 * ξ 1 + T 2 * ξ 2) ≤ VV j p
  --> ⊢ (long)
  rw [e, harm] at s3 ⊢
  --> s3 : (if |T 0| + |T 1| + |T 2| < T 3 - T 4 + lam then (T 3 - T 4 + lam) / ((T 3 - T 4 + lam - (|T 0| + |T 1| + |T 2|)) * (T 3 - T 4 + lam + (|T 0| + |T 1| + |T 2|))) else 1000000000) < 1000000000
  --> ⊢ -(τ ^ 2 * (h / ↑m) ^ 3 * if |T 0| + |T 1| + |T 2| < T 3 - T 4 + lam then (T 3 - T 4 + lam) / ((T 3 - T 4 + lam - (|T 0| + |T 1| + |T 2|)) * (T 3 - T 4 + lam + (|T 0| + |T 1| + |T 2|))) else 1000000000) ≤ ∫ (x : Space) in cube (fun k_1 => a k_1 + ↑(if k_1 = 0 then i else if k_1 = 1 then k else n) * (h / ↑m)) (h / ↑m), …
  split_ifs at s3 ⊢ with c
  swap; /-> c : ¬|T 0| + |T 1| + |T 2| < T 3 - T 4 + lam;  s3 : 1000000000 < 1000000000  ⊢ -(τ ^ 2 * (h / ↑m) ^ 3 * 1000000000) ≤ … -/ simp at s3
  --> c : |T 0| + |T 1| + |T 2| < T 3 - T 4 + lam;  s3 : … < 1000000000
  --> ⊢ -(τ ^ 2 * (h / ↑m) ^ 3 * ((T 3 - T 4 + lam) / …)) ≤ …
  refine cube_harm (by positivity) hu (by fun_prop) T _ _ τ rfl c fun x ξ H => ?_
  --> x : Space;  ξ : ℕ → ℝ
  --> H : ∀ (k_1 : Fin 3), |ξ ↑k_1| ≤ 1 ∧ x.ofLp k_1 = a ↑k_1 + ↑(if ↑k_1 = 0 then i else if ↑k_1 = 1 then k else n) * (h / ↑m) + h / ↑m / 2 + h / ↑m / 2 * ξ ↑k_1
  --> ⊢ T 3 - T 4 + lam + (T 0 * ξ 0 + T 1 * ξ 1 + T 2 * ξ 2) ≤ VV j x + lam
  have := hT x ξ (fun k hk => (H ⟨k,hk⟩).1) (fun k hk => by have := (H ⟨k,hk⟩).2; interval_cases k <;> exact this)
  --> this : T 3 - T 4 + (T 0 * ξ 0 + T 1 * ξ 1 + T 2 * ξ 2) ≤ VV j x
  linarith
end Cv
end
end

-- Module Mesh
def Mesh.Facts : Prop :=
  (∀ «J» : ℕ, «J» < ((4 : ℕ) * (Numerics.«nj»)) → (∀ «c» : ℕ, «c» < (Numerics.«nc» «J») → (((0 : ℝ) < (Numerics.«ch» «J» «c»)) ∧ (((0 : ℝ) < (Numerics.«cka» «J» «c»)) ∧ (((Numerics.«cka» «J» «c») ≤ (0.9992 : ℝ)) ∧ (((0 : ℕ) < (Numerics.«csub» «J» «c»)) ∧ (((Numerics.«cwid» … (the rest restates the numerics in Lean)
section
noncomputable section
namespace Cv
open QM Finset Numerics
def cell (J c : ℕ) := cube (ca J c) (ch J c)
def Wall (p : ℕ) (u : Space → ℝ) : Prop := ∀ k : Fin 3, flp p k = -1 → ∀ x : Space, x k = 0 → u x = 0
def dens (V u : Space → ℝ) (x : Space) : ℝ := 0.4996 * gradSq u x + V x * u x^2
lemma idens {V u} (hV : Weight V) (hu : Test u) : Integrable (dens V u) := by unfold dens; /-> ⊢ Integrable (fun x => 0.4996 * gradSq u x + V x * u x ^ 2) volume -/ fun_prop
def sig (J k : ℕ) (m : ℕ → ℝ) (e : ℕ) : ℝ := ∑ j ∈ range (nc J), fS J k e j * m j
def yy (J k : ℕ) (m : ℕ → ℝ) (p : ℕ) : ℝ := ∑ j ∈ range (nc J), fY J k p j * m j
lemma sum_two (n) (f : ℕ → ℝ) : ∑ p ∈ range (n*2), f p = ∑ c ∈ range n, ∑ s ∈ range 2, f (2*c+s) := by
  rw [← sum_range_div_mod]; /-> ⊢ ∑ p ∈ range (n * 2), f p = ∑ p ∈ range (n * 2), f (2 * (p / 2) + p % 2) -/ simp [Nat.div_add_mod]
lemma yy_eq (J k m) {p} (hp : p/2 < nc J) : yy J k m p = fB J p * m (p/2) - ch J (p/2)^3/(12*cka J (p/2)) * (2 * sig J k m (lab J k p) + sig J k m (lab J k (2*(p/2)+(1-p%2)))) := by
  have e (j) : fY J k p j * m j = (if p/2 = j then fB J p * m j else 0) - ch J (p/2)^3/(12*cka J (p/2)) * (2 * (fS J k (lab J k p) j * m j) + fS J k (lab J k (2*(p/2)+(1-p%2))) j * m j) := by
    simp only [fY]
    split
    --> h✝ : p / 2 = j ∨ lab J k (2 * j) = lab J k p ∨ lab J k (2 * j + 1) = lab J k p ∨ lab J k (2 * j) = lab J k (2 * (p / 2) + (1 - p % 2)) ∨ lab J k (2 * j + 1) = lab J k (2 * (p / 2) + (1 - p % 2))
    --> ⊢ ((if p / 2 = j then fB J p else 0) - … * (2 * fS J k (lab J k p) j + …)) * m j = (if p / 2 = j then fB J p * m j else 0) - ch J (p / 2) ^ 3 / (12 * cka J (p / 2)) * (2 * (fS J k (lab J k p) j * m j) + fS J k (lab J k (2 * (p / 2) + (1 - p % 2))) j * m j)
    · split_ifs <;> ring
    --> h✝ : ¬(p / 2 = j ∨ lab J k (2 * j) = lab J k p ∨ lab J k (2 * j + 1) = lab J k p ∨ lab J k (2 * j) = lab J k (2 * (p / 2) + (1 - p % 2)) ∨ lab J k (2 * j + 1) = lab J k (2 * (p / 2) + (1 - p % 2)))
    --> ⊢ 0 * m j = (if p / 2 = j then fB J p * m j else 0) - ch J (p / 2) ^ 3 / (12 * cka J (p / 2)) * (2 * (fS J k (lab J k p) j * m j) + fS J k (lab J k (2 * (p / 2) + (1 - p % 2))) j * m j)
    · rename_i h; simp only [not_or] at h; /-> h : ¬p / 2 = j ∧ ¬lab J k (2 * j) = lab J k p ∧ ¬lab J k (2 * j + 1) = lab J k p ∧ ¬lab J k (2 * j) = lab J k (2 * (p / 2) + (1 - p % 2)) ∧ ¬lab J k (2 * j + 1) = lab J k (2 * (p / 2) + (1 - p % 2)) -/ simp [fS, sum2, h]
  simp [yy, e, sig, ← mul_sum, sum_add_distrib, hp]
variable (F : Mesh.Facts) {J : ℕ} (hJ : J < 4 * nj) {u : Space → ℝ}
include F hJ
lemma quadK {k} (hk : k < 3) (m) : quad (nc J) (fK J k) m = ∑ p ∈ range (nc J*2), sig J k m (lab J k p) * yy J k m p := by
  have H := F.2.2.2.2.1 J hJ k hk
  --> H : ∀ p < nc J * 2, fpos J k p < fcnt J k (lab J k p) ∧ fmem J k (lab J k p + fpos J k p) = p ∧ ∀ l < fcnt J k (lab J k p), fmem J k (lab J k p + l) < nc J * 2 ∧ lab J k (fmem J k (lab J k p + l)) = lab J k p ∧ fpos J k (fmem J k (lab J k p + l)) = l
  have e (p) (hp : p < nc J*2) (f : ℕ → ℝ) : ∑ l ∈ range (fcnt J k (lab J k p)), f (fmem J k (lab J k p + l)) = ∑ q ∈ range (nc J*2), if lab J k p = lab J k q then f q else 0 := by
    rw [← sum_filter]
    --> ⊢ … = ∑ a ∈ range (nc J * 2) with lab J k p = lab J k a, f a
    refine sum_nbij' (fun l => fmem J k (lab J k p + l)) (fpos J k) ?_ ?_ ?_ ?_ (by simp) <;> simp only [mem_filter, mem_range]
    --> ⊢ ∀ a < fcnt J k (lab J k p), fmem J k (lab J k p + a) < nc J * 2 ∧ lab J k p = lab J k (fmem J k (lab J k p + a))
    · intro l hl; have := (H p hp).2.2 l hl; /-> l : ℕ;  hl : l < fcnt J k (lab J k p);  this : fmem J k (lab J k p + l) < nc J * 2 ∧ lab J k (fmem J k (lab J k p + l)) = lab J k p ∧ fpos J k (fmem J k (lab J k p + l)) = l  ⊢ fmem J k (lab J k p + l) < nc J * 2 ∧ lab J k p = lab J k (fmem J k (lab J k p + l)) -/ exact ⟨this.1, this.2.1.symm⟩
    --> ⊢ ∀ (a : ℕ), a < nc J * 2 ∧ lab J k p = lab J k a → fpos J k a < fcnt J k (lab J k p)
    · intro q h; rw [h.2]; /-> q : ℕ;  h : q < nc J * 2 ∧ lab J k p = lab J k q  ⊢ fpos J k q < fcnt J k (lab J k q) -/ exact (H q h.1).1
    --> ⊢ ∀ a < fcnt J k (lab J k p), fpos J k (fmem J k (lab J k p + a)) = a
    · intro l hl; /-> l : ℕ;  hl : l < fcnt J k (lab J k p)  ⊢ fpos J k (fmem J k (lab J k p + l)) = l -/ exact ((H p hp).2.2 l hl).2.2
    --> ⊢ ∀ (a : ℕ), a < nc J * 2 ∧ lab J k p = lab J k a → fmem J k (lab J k p + fpos J k a) = a
    · intro q h; rw [h.2]; /-> q : ℕ;  h : q < nc J * 2 ∧ lab J k p = lab J k q  ⊢ fmem J k (lab J k q + fpos J k q) = q -/ exact (H q h.1).2.1
  have e2 (i) (hi : i < nc J) (j) : fK J k i j = ∑ q ∈ range (nc J*2), fS J k (lab J k q) i * fY J k q j := by
    simp only [fK, fS, sum_mul]; rw [sum_comm]
    --> ⊢ ∑ s ∈ range 2, fWB J k (2 * i + s) * ∑ l ∈ range (fcnt J k (lab J k (2 * i + s))), fY J k (fmem J k (lab J k (2 * i + s) + l)) j = ∑ y ∈ range 2, ∑ x ∈ range (nc J * 2), (if lab J k (2 * i + y) = lab J k x then fw J k (lab J k x) * fB J (2 * i + y) else 0) * fY J k x j
    refine sum_congr rfl fun s hs => ?_
    --> s : ℕ;  hs : s ∈ range 2
    --> ⊢ … = ∑ x ∈ range (nc J * 2), (if lab J k (2 * i + s) = lab J k x then fw J k (lab J k x) * fB J (2 * i + s) else 0) * fY J k x j
    rw [e _ (by simp at hs; omega) (fun q => fY J k q j), mul_sum]
    --> ⊢ (∑ i_1 ∈ range (nc J * 2), fWB J k (2 * i + s) * if lab J k (2 * i + s) = lab J k i_1 then fY J k i_1 j else 0) = …
    refine sum_congr rfl fun q _ => ?_
    --> q : ℕ;  x✝ : q ∈ range (nc J * 2)
    --> ⊢ (fWB J k (2 * i + s) * if lab J k (2 * i + s) = lab J k q then fY J k q j else 0) = (if lab J k (2 * i + s) = lab J k q then fw J k (lab J k q) * fB J (2 * i + s) else 0) * fY J k q j
    split_ifs with h <;> simp [fWB, h]
  simp only [quad, sig, yy, sum_mul_sum]
  --> ⊢ ∑ i ∈ range (nc J), ∑ j ∈ range (nc J), m i * fK J k i j * m j = ∑ p ∈ range (nc J * 2), ∑ i ∈ range (nc J), ∑ j ∈ range (nc J), fS J k (lab J k p) i * m i * (fY J k p j * m j)
  symm; rw [sum_comm]; refine sum_congr rfl fun i hi => ?_
  --> i : ℕ;  hi : i ∈ range (nc J)
  --> ⊢ ∑ x ∈ range (nc J * 2), ∑ j ∈ range (nc J), fS J k (lab J k x) i * m i * (fY J k x j * m j) = …
  rw [sum_comm]; refine sum_congr rfl fun j _ => ?_
  --> j : ℕ;  x✝ : j ∈ range (nc J)
  --> ⊢ ∑ x ∈ range (nc J * 2), fS J k (lab J k x) i * m i * (fY J k x j * m j) = m i * fK J k i j * m j
  rw [e2 i (mem_range.1 hi), mul_sum, sum_mul]; /-> ⊢ … = ∑ i_1 ∈ range (nc J * 2), m i * (fS J k (lab J k i_1) i * fY J k i_1 j) * m j -/ exact sum_congr rfl fun _ _ => by ring
lemma kinK (hu : Test u) (hw : Wall (J%4) u) (k : Fin 3) (m : ℕ → ℝ) (hm : ∀ c, m c = (∫ x in cell J c, u x) / ch J c^3) :
    quad (nc J) (fK J k) m ≤ ∑ c ∈ range (nc J), cka J c / 2 * ∫ x in cell J c, pd (unit k) u x^2 := by
  have z : ∑ c ∈ range (nc J), ∑ v ∈ range 8, csg v * (sig J k m (lab J k (2*c+bt v k)) * ∫ x in oct (cor (ca J c) (ch J c) v), pd (unit k) u x) = 0 := by
    rw [← sum_range_div_mod]
    --> ⊢ ∑ p ∈ range (nc J * 8), csg (p % 8) * (sig J (↑k) m (lab J (↑k) (2 * (p / 8) + bt (p % 8) ↑k)) * ∫ (x : Space) in oct (cor (ca J (p / 8)) (ch J (p / 8)) (p % 8)), pd (unit k) u x) = 0
    refine pair_zero _ (fun q => csg (q%8) * (sig J k m (vlab J k q) * ∫ x in oct (fun l => vtx J q l), pd (unit k) u x)) (mate J k) fun q hq => ?_
    --> q : ℕ;  hq : q < nc J * 8
    --> ⊢ mate J (↑k) q < nc J * 8 ∧ mate J (↑k) (mate J (↑k) q) = q ∧ csg (mate J (↑k) q % 8) * (sig J (↑k) m (vlab J (↑k) (mate J (↑k) q)) * ∫ (x : Space) in oct fun l => vtx J (mate J (↑k) q) ↑l, pd (unit k) u x) = -(csg (q % 8) * (sig J (↑k) m (vlab J (↑k) q) * ∫ (x : Space) in oct fun l => vtx J q ↑l, pd (unit k) u x))
    obtain ⟨a, b, c, d, e⟩ := F.2.2.2.1 J hJ k k.2 q hq
    --> a : mate J (↑k) q < nc J * 8;  b : mate J (↑k) (mate J (↑k) q) = q
    --> c : vlab J (↑k) (mate J (↑k) q) = vlab J (↑k) q
    --> d : csg (mate J (↑k) q % 8) = -csg (q % 8) ∨ fw J (↑k) (vlab J (↑k) q) = 0 ∨ flp (J % 4) ↑k = -1 ∧ vtx J q ↑k = 0
    --> e : ∀ l < 3, vtx J (mate J (↑k) q) l = vtx J q l
    refine ⟨a, b, ?_⟩
    --> ⊢ csg (mate J (↑k) q % 8) * (sig J (↑k) m (vlab J (↑k) (mate J (↑k) q)) * ∫ (x : Space) in oct fun l => vtx J (mate J (↑k) q) ↑l, pd (unit k) u x) = -(csg (q % 8) * (sig J (↑k) m (vlab J (↑k) q) * ∫ (x : Space) in oct fun l => vtx J q ↑l, pd (unit k) u x))
    simp only [c, fun l : Fin 3 => e l l.2]
    --> ⊢ csg (mate J (↑k) q % 8) * … = -(csg (q % 8) * (sig J (↑k) m (vlab J (↑k) q) * ∫ (x : Space) in oct fun l => vtx J q ↑l, pd (unit k) u x))
    rcases d with d | d | d
    --> d : csg (mate J (↑k) q % 8) = -csg (q % 8)
    · simp [d]
    --> d : fw J (↑k) (vlab J (↑k) q) = 0
    · simp [sig, fS, d]
    --> d : flp (J % 4) ↑k = -1 ∧ vtx J q ↑k = 0
    · rw [oct_zero hu _ k fun x hx => hw k d.1 x (hx.trans d.2)]; /-> ⊢ csg (mate J (↑k) q % 8) * (sig J (↑k) m (vlab J (↑k) q) * 0) = -(csg (q % 8) * (sig J (↑k) m (vlab J (↑k) q) * 0)) -/ simp
  rw [← zero_add (quad _ _ _), ← z, quadK F hJ k.2, sum_two, ← sum_add_distrib]
  --> ⊢ ∑ x ∈ range (nc J), (∑ v ∈ range 8, csg v * (sig J (↑k) m (lab J (↑k) (2 * x + bt v ↑k)) * ∫ (x : Space) in oct (cor (ca J x) (ch J x) v), pd (unit k) u x) + ∑ s ∈ range 2, sig J (↑k) m (lab J (↑k) (2 * x + s)) * yy J (↑k) m (2 * x + s)) ≤ …
  refine sum_le_sum fun c hc => ?_
  --> c : ℕ;  hc : c ∈ range (nc J)
  --> ⊢ ∑ v ∈ range 8, csg v * (sig J (↑k) m (lab J (↑k) (2 * c + bt v ↑k)) * ∫ (x : Space) in oct (cor (ca J c) (ch J c) v), pd (unit k) u x) + ∑ s ∈ range 2, sig J (↑k) m (lab J (↑k) (2 * c + s)) * yy J (↑k) m (2 * c + s) ≤ …
  rw [mem_range] at hc
  --> hc : c < nc J
  obtain ⟨h1, h2, -⟩ := F.1 J hJ c hc
  --> h1 : 0 < ch J c;  h2 : 0 < cka J c
  refine le_trans (le_of_eq ?_) (cube_flux h1 hu k (fun s => sig J k m (lab J k (2*c+s))) h2)
  rw [sum2, yy_eq _ _ _ (by omega), yy_eq _ _ _ (by omega)]
  simp [fB, show (2*c+1)/2 = c by omega, hm, cell]
  field_simp; ring
lemma cover (f : Space → ℝ) (x) : ∑ c ∈ range (nc J), (cell J c).indicator f x = (cell J (nc J)).indicator f x := by
  have z : ∑ c ∈ range (nc J+1), ∑ v ∈ range 8, ((if c < nc J then 1 else -1) * csg v) * (oct (cor (ca J c) (ch J c) v)).indicator f x = 0 := by
    rw [← sum_range_div_mod]
    --> ⊢ ∑ p ∈ range ((nc J + 1) * 8), (if p / 8 < nc J then 1 else -1) * csg (p % 8) * (oct (cor (ca J (p / 8)) (ch J (p / 8)) (p % 8))).indicator f x = 0
    refine pair_zero _ (fun q => vsg J q * (oct (fun l => vtx J q l)).indicator f x) (mate J 3) fun q hq => ?_
    --> q : ℕ;  hq : q < (nc J + 1) * 8
    --> ⊢ mate J 3 q < (nc J + 1) * 8 ∧ mate J 3 (mate J 3 q) = q ∧ vsg J (mate J 3 q) * (oct fun l => vtx J (mate J 3 q) ↑l).indicator f x = -(vsg J q * (oct fun l => vtx J q ↑l).indicator f x)
    obtain ⟨a, b, c, e⟩ := F.2.2.1 J hJ q hq
    --> a : mate J 3 q < (nc J + 1) * 8;  b : mate J 3 (mate J 3 q) = q;  c : vsg J (mate J 3 q) = -vsg J q
    --> e : ∀ l < 3, vtx J (mate J 3 q) l = vtx J q l
    exact ⟨a, b, by simp only [c, fun l : Fin 3 => e l l.2, neg_mul]⟩
  simp only [mul_assoc, ← mul_sum] at z
  --> z : ∑ x_1 ∈ range (nc J + 1), (if x_1 < nc J then 1 else -1) * ∑ i ∈ range 8, csg i * (oct (cor (ca J x_1) (ch J x_1) i)).indicator f x = 0
  rw [sum_range_succ, ← cube_ind (by rw [(F.2.1 J hJ).1]; norm_num), if_neg (lt_irrefl _), neg_one_mul, add_neg_eq_zero] at z
  --> z : ∑ x_1 ∈ range (nc J), … = (cube (ca J (nc J)) (ch J (nc J))).indicator f x
  refine Eq.trans (sum_congr rfl fun c hc => ?_) z
  --> c : ℕ;  hc : c ∈ range (nc J)
  --> ⊢ (cell J c).indicator f x = (if c < nc J then 1 else -1) * ∑ i ∈ range 8, csg i * (oct (cor (ca J c) (ch J c) i)).indicator f x
  rw [mem_range] at hc
  --> hc : c < nc J
  rw [if_pos hc, one_mul, cell, cube_ind (F.1 J hJ c hc).1]
lemma mesh_ineq (P : Pot.Facts) (hV : Weight (VV (J/4))) (hu : Test u) (hw : Wall (J%4) u) :
    0 ≤ (∫ x in cell J (nc J), dens (fun x => VV (J/4) x - fermi (J/4)) u x) + ∑ a ∈ range (nrk J), (∑ c ∈ range (nc J), zv J c a / ch J c^3 * ∫ x in cell J c, u x)^2 := by
  obtain ⟨m, hm⟩ : ∃ m : ℕ → ℝ, ∀ c, m c = (∫ x in cell J c, u x) / ch J c^3 := ⟨_, fun _ => rfl⟩
  have mc (c) : MeasurableSet (cell J c) := mcube
  have A : 0 ≤ quad _ _ m := F.2.2.2.2.2.1 J hJ m
  --> A : 0 ≤ quad (nc J) (fun i j => (∑ k ∈ range 3, fK J k i j + if i = j then cdiag J i else 0) + ∑ a ∈ range (nrk J), zv J i a * zv J j a) m
  simp only [quad_add, quad_sum, quad_diagonal, quad_outer] at A
  --> A : 0 ≤ ∑ a ∈ range 3, quad (nc J) (fK J a) m + ∑ i ∈ range (nc J), cdiag J i * m i ^ 2 + ∑ x ∈ range (nrk J), (∑ i ∈ range (nc J), zv J i x * m i) * ∑ i ∈ range (nc J), zv J i x * m i
  refine A.trans (add_le_add ?_ (sum_le_sum fun a _ => ?_))
  swap
  --> a : ℕ;  x✝ : a ∈ range (nrk J)
  --> ⊢ (∑ i ∈ range (nc J), zv J i a * m i) * ∑ i ∈ range (nc J), zv J i a * m i ≤ …
  · try rw [← sq]
    --> ⊢ (∑ i ∈ range (nc J), zv J i a * m i) ^ 2 ≤ (∑ c ∈ range (nc J), zv J c a / ch J c ^ 3 * ∫ (x : Space) in cell J c, u x) ^ 2
    apply le_of_eq; congr 1; /-> ⊢ ∑ i ∈ range (nc J), zv J i a * m i = ∑ c ∈ range (nc J), … -/ exact sum_congr rfl fun c _ => by rw [hm]; /-> c : ℕ;  x✝ : c ∈ range (nc J)  ⊢ zv J c a * ((∫ (x : Space) in cell J c, u x) / ch J c ^ 3) = … -/ ring
  --> ⊢ ∑ a ∈ range 3, quad (nc J) (fK J a) m + ∑ i ∈ range (nc J), cdiag J i * m i ^ 2 ≤ ∫ (x : Space) in cell J (nc J), …
  rw [← integral_indicator (mc _)]
  --> ⊢ … ≤ ∫ (x : Space), (cell J (nc J)).indicator (dens … u) x ∂volume
  simp only [← cover F hJ]
  --> ⊢ … ≤ ∫ (x : Space), ∑ c ∈ range (nc J), (cell J c).indicator … x ∂volume
  rw [integral_finsetSum _ fun c _ => (idens (by fun_prop) hu).indicator (mc c), sum_range]
  --> ⊢ ∑ i, quad (nc J) (fK J ↑i) m + … ≤ ∑ i ∈ range (nc J), ∫ (a : Space), (cell J i).indicator … a
  refine le_trans (add_le_add (sum_le_sum fun k _ => kinK F hJ hu hw k m hm) le_rfl) ?_
  --> ⊢ (∑ i, ∑ c ∈ range (nc J), cka J c / 2 * ∫ (x : Space) in cell J c, pd (unit i) u x ^ 2) + … ≤ …
  rw [sum_comm, ← sum_add_distrib]
  --> ⊢ ∑ x ∈ range (nc J), ((∑ x_1, cka J x / 2 * ∫ (x : Space) in cell J x, pd (unit x_1) u x ^ 2) + cdiag J x * m x ^ 2) ≤ …
  refine sum_le_sum fun c hc => ?_
  --> c : ℕ;  hc : c ∈ range (nc J)
  --> ⊢ (∑ x, cka J c / 2 * ∫ (x_1 : Space) in cell J c, pd (unit x) u x_1 ^ 2) + cdiag J c * m c ^ 2 ≤ ∫ (a : Space), (cell J c).indicator … a
  rw [mem_range] at hc
  --> hc : c < nc J
  obtain ⟨h1, h2, h3, h4, h5, h6, h7⟩ := F.1 J hJ c hc
  --> h1 : 0 < ch J c;  h2 : 0 < cka J c;  h3 : cka J c ≤ 0.9992;  h4 : 0 < csub J c;  h5 : cwid J c < 44
  --> h6 : 0 < csum J c;  h7 : csum J c < 1000000000
  have e : csum J c = _ := if_pos hc
  --> e : csum J c = cellsum (J / 4) (cwid J c) (csub J c) (ca J c 0) (ca J c 1) (ca J c 2) (ch J c) (clam J c - fermi (J / 4))
  have B := cell_spec P (show J/4 < nj by omega) h5 h4 (ca J c) h1 hV (e ▸ h7) hu (m c * csub J c^3 / csum J c)
  --> B : -((m c * ↑(csub J c) ^ 3 / csum J c) ^ 2 * (ch J c / ↑(csub J c)) ^ 3 * cellsum (J / 4) (cwid J c) (csub J c) (ca J c 0) (ca J c 1) (ca J c 2) (ch J c) (clam J c - fermi (J / 4))) ≤ ∫ (x : Space) in cube (ca J c) (ch J c), (VV (J / 4) x + (clam J c - fermi (J / 4))) * u x ^ 2 - 2 * (m c * ↑(csub J c) ^ 3 / csum J c) * u x
  rw [← e] at B
  --> B : -(… * csum J c) ≤ …
  have C := mul_le_mul_of_nonneg_left (cube_poinc (a := ca J c) h1 hu) (show 0 ≤ (0.9992 - cka J c)/2 by linarith)
  --> C : (0.9992 - cka J c) / 2 * ((Real.pi / ch J c) ^ 2 * ((∫ (x : Space) in cube (ca J c) (ch J c), u x ^ 2) - (∫ (x : Space) in cube (ca J c) (ch J c), u x) ^ 2 / ch J c ^ 3)) ≤ (0.9992 - cka J c) / 2 * ∫ (x : Space) in cube (ca J c) (ch J c), gradSq u x
  have e2 : ∫ x in cube (ca J c) (ch J c), u x = m c * ch J c^3 := by rw [hm, cell]; /-> ⊢ … = (∫ (x : Space) in cube (ca J c) (ch J c), u x) / ch J c ^ 3 * ch J c ^ 3 -/ field_simp
  rw [integral_indicator (mc _)]
  --> ⊢ … ≤ ∫ (x : Space) in cell J c, dens … u x ∂volume
  simp (disch := exact Integrable.restrict (by fun_prop)) only [dens, gradSq, Fin.sum_univ_three, cell, add_mul, sub_mul, integral_add, integral_sub, integral_const_mul, e2] at B C ⊢
  --> B : … ≤ (∫ (a : Space) in cube (ca J c) (ch J c), VV (J / 4) a * u a ^ 2) + ((clam J c * ∫ (a : Space) in cube (ca J c) (ch J c), u a ^ 2) - fermi (J / 4) * ∫ (a : Space) in cube (ca J c) (ch J c), u a ^ 2) - … * (m c * ch J c ^ 3)
  --> C : (0.9992 - cka J c) / 2 * ((Real.pi / ch J c) ^ 2 * (… - (m c * ch J c ^ 3) ^ 2 / ch J c ^ 3)) ≤ (0.9992 - cka J c) / 2 * (((∫ (a : Space) in cube (ca J c) (ch J c), pd (unit 0) u a ^ 2) + ∫ (a : Space) in cube (ca J c) (ch J c), pd (unit 1) u a ^ 2) + ∫ (a : Space) in cube (ca J c) (ch J c), pd (unit 2) u a ^ 2)
  --> ⊢ (long)
  have e3 : (m c * csub J c^3 / csum J c)^2 * (ch J c / csub J c)^3 * csum J c = m c^2 * csub J c^3 / csum J c * ch J c^3 := by field_simp
  rw [e3] at B
  --> B : -(m c ^ 2 * ↑(csub J c) ^ 3 / csum J c * ch J c ^ 3) ≤ …  ⊢ (long)
  rw [show (m c * ch J c^3)^2 / ch J c^3 = m c^2 * ch J c^3 by field_simp] at C
  --> C : (0.9992 - cka J c) / 2 * ((Real.pi / ch J c) ^ 2 * (… - m c ^ 2 * ch J c ^ 3)) ≤ …  ⊢ (long)
  simp only [cdiag, clam] at B ⊢
  --> B : … ≤ … + (((0.9992 - cka J c) / 2 * (Real.pi / ch J c) ^ 2 * …) - …) - …  ⊢ (long)
  linear_combination B + C
end Cv
end
end

-- Module Fun
section
noncomputable section
namespace Cv
open QM Finset Numerics
@[fun_prop] lemma smooth_co (k) {n} : ContDiff ℝ n fun x => co x k := by unfold co pick; /-> ⊢ ContDiff ℝ n fun x => if k = 0 then x.ofLp 0 else if k = 1 then x.ofLp 1 else x.ofLp 2 -/ split_ifs <;> fun_prop
@[fun_prop] lemma temp_co (k) : Tempered fun x => co x k := by unfold co pick; /-> ⊢ Tempered fun x => if k = 0 then x.ofLp 0 else if k = 1 then x.ofLp 1 else x.ofLp 2 -/ split_ifs <;> fun_prop
@[fun_prop] lemma smooth_den (b) {n} : ContDiff ℝ n (den b) := by unfold den; simp only [sum3, co0, co1, co2]; /-> ⊢ ContDiff ℝ n fun x => 1 + (ga b 0 * x.ofLp 0 ^ 2 + ga b 1 * x.ofLp 1 ^ 2 + ga b 2 * x.ofLp 2 ^ 2) -/ fun_prop
def rf (ε : ℕ → ℝ) (x : Space) : Space := WithLp.toLp 2 fun k => ε k * x k
@[simp] lemma rf_ap (ε x k) : rf ε x k = ε k * x k := rfl
def Sg (ε : ℕ → ℝ) : Prop := ∀ k, ε k = 1 ∨ ε k = -1
variable {ε : ℕ → ℝ}
lemma Sg.sq (h : Sg ε) (k) : ε k^2 = 1 := by rcases h k with e | e <;> simp [e]
lemma Sg.inv (h : Sg ε) (x) : rf ε (rf ε x) = x := by ext k; /-> k : Fin 3  ⊢ (rf ε (rf ε x)).ofLp k = x.ofLp k -/ rcases h k with e | e <;> simp [e]
def Sg.Q (h : Sg ε) : Space ≃ₗᵢ[ℝ] Space where
  toFun := rf ε
  invFun := rf ε
  left_inv := h.inv
  right_inv := h.inv
  map_add' x y := by ext; simp; /-> i✝ : Fin 3  ⊢ ε ↑i✝ * (x.ofLp i✝ + y.ofLp i✝) = ε ↑i✝ * x.ofLp i✝ + ε ↑i✝ * y.ofLp i✝ -/ ring
  map_smul' c x := by ext; simp; /-> i✝ : Fin 3  ⊢ ε ↑i✝ * (c * x.ofLp i✝) = c * (ε ↑i✝ * x.ofLp i✝) -/ ring
  norm_map' x := by
    --> ⊢ ‖{ toFun := rf ε, map_add' := ⋯, map_smul' := ⋯, invFun := rf ε, left_inv := ⋯, right_inv := ⋯ } x‖ = ‖x‖
    change ‖rf ε x‖ = _
    --> ⊢ ‖rf ε x‖ = ‖x‖
    rw [← sq_eq_sq₀ (norm_nonneg _) (norm_nonneg _)]; /-> ⊢ ‖rf ε x‖ ^ 2 = ‖x‖ ^ 2 -/ simp [nsq, mul_pow, h.sq]
lemma Sg.sim (h : Sg ε) (f : Space → ℝ) : ∫ y, f (rf ε y) = (∫ y, f y) ∧ (Test f → Test fun y => f (rf ε y)) ∧ ∀ y, gradSq (fun y => f (rf ε y)) y = gradSq f (rf ε y) := by
  have := similarity₁ h.Q 0 one_pos f
  --> this : ∫ (y : Space), f (1 • h.Q y + 0) = (∫ (y : Space), f y) / 1 ^ 3 ∧ (Test f → Test fun y => f (1 • h.Q y + 0)) ∧ ∀ (y : Space), gradSq (fun y => f (1 • h.Q y + 0)) y = 1 ^ 2 * gradSq f (1 • h.Q y + 0)
  simp only [one_smul, add_zero, one_pow, div_one, one_mul] at this; /-> this : ∫ (y : Space), f (h.Q y) = ∫ (y : Space), f y ∧ (Test f → Test fun y => f (h.Q y)) ∧ ∀ (y : Space), gradSq (fun y => f (h.Q y)) y = gradSq f (h.Q y) -/ exact this
lemma Sg.rapid (h : Sg ε) {f : Space → ℝ} (hf : Rapid f) : Rapid fun x => f (rf ε x) :=
  ⟨hf.measurable.comp h.Q.continuous.measurable, fun n => (hf.decay n).imp fun C H x => by rw [← h.Q.norm_map x]; /-> ⊢ (1 + ‖h.Q x‖) ^ n * |f (rf ε x)| ≤ C -/ exact H _⟩
lemma Sg.integ (h : Sg ε) {f : Space → ℝ} (hf : Integrable f) : Integrable fun x => f (rf ε x) := h.Q.measurePreserving.integrable_comp_of_integrable hf
lemma Sg.dist (h : Sg ε) (x y) : ‖rf ε x - rf ε y‖ = ‖x - y‖ := by simp only [← dist_eq_norm]; /-> ⊢ Dist.dist (rf ε x) (rf ε y) = Dist.dist x y -/ exact h.Q.dist_map x y
lemma Sg.dpt (h : Sg ε) (x a) : ‖rf ε x - pt a‖ = ‖x - pt fun k => ε k * a k‖ := by
  rw [← h.dist, h.inv]; congr 2; ext k; /-> k : Fin 3  ⊢ (rf ε (pt a)).ofLp k = (pt fun k => ε k * a k).ofLp k -/ fin_cases k <;> rfl
lemma sgf {s} (h : s < 4) : Sg (flp s) := fun k => by unfold flp pick; /-> ⊢ (if k = 0 then 1 - 2 * ↑(s % 2) else if k = 1 then 1 else 1 - 2 * ↑(s / 2)) = 1 ∨ (if k = 0 then 1 - 2 * ↑(s % 2) else if k = 1 then 1 else 1 - 2 * ↑(s / 2)) = -1 -/ interval_cases s <;> split_ifs <;> norm_num
lemma Sg.vg (h : Sg ε) (c x) : Vg c (rf ε x) = Vg (ε 1 * c) x := by
  have d (b) : den b (rf ε x) = den b x := by simp [den, sum3, mul_pow, h.sq]
  simp only [Vg, sum3, gD, gg, d, co0, co1, co2, rf_ap, Fin.val_zero, Fin.val_one, Fin.val_two]
  rcases h 0 with a | a <;> rcases h 1 with b | b <;> rcases h 2 with c | c <;> simp [a, b, c]
lemma Sg.vn (h : Sg ε) (x) : Vn (rf ε x) = Vn x := by
  simp only [Vn, h.dpt]
  --> ⊢ ∑ x_1 ∈ range 5, nZ x_1 * (cut / 4 * (1 / ‖x - pt fun k => ε k * nX x_1 k‖ ^ 2) - 1 / ‖x - pt fun k => ε k * nX x_1 k‖) = ∑ a ∈ range 5, nZ a * (cut / 4 * (1 / ‖x - pt (nX a)‖ ^ 2) - 1 / ‖x - pt (nX a)‖)
  rcases h 0 with a | a <;> rcases h 2 with c | c <;> simp [a, c, sum_range_succ, pt, nX, nZ, pick] <;> ring
lemma vv_rf {s} (h : s < 4) (j x) : VV j (rf (flp s) x) = VV j x := by
  have e (l) : Vl j l (rf (flp s) x) = Vl j l x := by
    unfold Vl; congr 1; refine sum_congr rfl fun a _ => ?_
    --> a : ℕ;  x✝ : a ∈ range 13
    --> ⊢ ∑ s_1 ∈ range 4, qq j a * softCoulomb (1 / √(sw l + qv j a)) ‖rf (flp s) x - pt fun k => flp s_1 k * qp j a k‖ = ∑ s ∈ range 4, qq j a * softCoulomb (1 / √(sw l + qv j a)) ‖x - pt fun k => flp s k * qp j a k‖
    simp only [(sgf h).dpt]
    --> ⊢ ∑ x_1 ∈ range 4, qq j a * softCoulomb (1 / √(sw l + qv j a)) ‖x - pt fun k => flp s k * (flp x_1 k * qp j a k)‖ = …
    interval_cases s <;> norm_num [sum4, pt, flp, pick] <;> ring
  simp [VV, Vh, e, (sgf h).vn, (sgf h).vg, flp, pick]
lemma slow_max {f g : Space → ℝ} (hf : Slow f) (hg : Slow g) : Slow (f ⊔ g) := by
  have : f ⊔ g = fun x => (f x + g x + |f x - g x|)/2 := by ext x; simp only [Pi.sup_apply]; /-> x : Space  ⊢ max (f x) (g x) = (f x + g x + |f x - g x|) / 2 -/ grind
  rw [this]; /-> ⊢ Slow fun x => (f x + g x + |f x - g x|) / 2 -/ fun_prop
@[fun_prop] lemma slow_Vh (j) : Slow (Vh j) := by
  have : Vh j = (range 44).sup' (by simp) (Vl j) := by ext x; rw [Finset.sup'_apply]; /-> x : Space  ⊢ Vh j x = (range 44).sup' ⋯ fun a => Vl j a x -/ rfl
  rw [this]; /-> ⊢ Slow ((range 44).sup' ⋯ (Vl j)) -/ exact sup'_induction _ _ (fun _ a _ b => slow_max a b) fun l _ => by unfold Vl; /-> l : ℕ;  x✝ : l ∈ range 44  ⊢ Slow fun x => ∑ a ∈ range 13, ∑ s ∈ range 4, qq j a * softCoulomb (1 / √(sw l + qv j a)) ‖x - pt fun k => flp s k * qp j a k‖ - 1 / √(2 * Real.pi * sw l) -/ fun_prop
@[fun_prop] lemma w_Vn : Weight Vn := by unfold Vn; /-> ⊢ Weight fun x => ∑ a ∈ range 5, nZ a * (cut / 4 * (1 / ‖x - pt (nX a)‖ ^ 2) - 1 / ‖x - pt (nX a)‖) -/ fun_prop
variable (F : Pot.Facts)
include F
lemma temp_w (b : Fin 7) : Tempered fun x => (den b x)⁻¹ := Tempered.inv (by unfold den; simp only [sum3, co0, co1, co2]; fun_prop) one_pos (den_ge F b.2)
lemma temp_gg : Tempered gg := by
  unfold gg; simp only [sum_range]
  --> ⊢ Tempered fun x => ∑ i, gc ↑i * (co x 1 * (den (↑i) x)⁻¹)
  exact Tempered.sum _ fun b _ => Tempered.mul (by fun_prop) ((temp_co 1).mul (temp_w F b))
lemma temp_gD (k) : Tempered (gD k) := by
  unfold gD; simp only [sum_range]
  --> ⊢ Tempered fun x => co x k * ∑ i, -2 * gc ↑i * ga (↑i) k * (co x 1 * (den (↑i) x)⁻¹ * (den (↑i) x)⁻¹) + if k = 1 then ∑ i, gc ↑i * (den (↑i) x)⁻¹ else 0
  refine ((temp_co k).mul (Tempered.sum _ fun b _ => Tempered.mul (by fun_prop) (((temp_co 1).mul (temp_w F b)).mul (temp_w F b)))).add ?_
  --> ⊢ Tempered fun x => if k = 1 then ∑ i, gc ↑i * (den (↑i) x)⁻¹ else 0
  split_ifs
  --> h✝ : k = 1  ⊢ Tempered fun x => ∑ i, gc ↑i * (den (↑i) x)⁻¹
  exacts [Tempered.sum _ fun b _ => Tempered.mul (by fun_prop) (temp_w F b), by fun_prop]
lemma temp_Vg (c) : Tempered (Vg c) := by
  have := temp_gg F; have := temp_gD F; unfold Vg; /-> this✝ : Tempered gg;  this : ∀ (k : ℕ), Tempered (gD k)  ⊢ Tempered fun x => cd * gD 1 x + -cq * ∑ k ∈ range 3, gD k x * gD k x + -c * gg x -/ fun_prop
lemma w_VV (j) : Weight (VV j) := (w_Vn.add (slow_Vh j).weight).add (temp_Vg F _).weight
lemma smooth_w {b} (hb : b ∈ range 7) : ContDiff ℝ (⊤:ℕ∞) fun x => (den b x)⁻¹ := (smooth_den b).inv fun x => by linarith [den_ge F (mem_range.1 hb) x]
lemma smooth_gg : ContDiff ℝ (⊤:ℕ∞) gg := ContDiff.sum fun b hb => contDiff_const.mul ((smooth_co 1).mul (smooth_w F hb))
lemma pd_gg (k : Fin 3) (x) : pd (unit k) gg x = gD k x := by
  have d (b) (hb : b ∈ range 7) := (smooth_w F hb).differentiable (by simp) x
  --> d : ∀ b ∈ range 7, DifferentiableAt ℝ (fun x => (den b x)⁻¹) x
  have e (b) : pd (unit k) (den b) x = 2 * ga b k * co x k := by
    unfold den; simp only [sum3, co0, co1, co2]
    --> ⊢ pd (unit k) (fun x => 1 + (ga b 0 * x.ofLp 0 ^ 2 + ga b 1 * x.ofLp 1 ^ 2 + ga b 2 * x.ofLp 2 ^ 2)) x = 2 * ga b ↑k * co x ↑k
    simp (disch := fun_prop) only [pd_add, pd_const, pd_const_mul, pd_pow, pd_coord]
    --> ⊢ 0 + (ga b 0 * (↑2 * x.ofLp 0 ^ (2 - 1) * if 0 = k then 1 else 0) + ga b 1 * (↑2 * x.ofLp 1 ^ (2 - 1) * if 1 = k then 1 else 0) + ga b 2 * (↑2 * x.ofLp 2 ^ (2 - 1) * if 2 = k then 1 else 0)) = 2 * ga b ↑k * co x ↑k
    fin_cases k <;> simp <;> ring
  unfold gg gD; simp only [co1]
  --> ⊢ pd (unit k) (fun x => ∑ b ∈ range 7, gc b * (x.ofLp 1 * (den b x)⁻¹)) x = co x ↑k * ∑ b ∈ range 7, -2 * gc b * ga b ↑k * (x.ofLp 1 * (den b x)⁻¹ * (den b x)⁻¹) + if ↑k = 1 then ∑ b ∈ range 7, gc b * (den b x)⁻¹ else 0
  rw [pd_sum _ fun b hb => (DifferentiableAt.fun_mul (by fun_prop) (d b hb)).const_mul _, mul_sum, ite_sum_zero, ← sum_add_distrib]
  --> ⊢ ∑ i ∈ range 7, pd (unit k) (fun y => gc i * (y.ofLp 1 * (den i y)⁻¹)) x = ∑ x_1 ∈ range 7, (co x ↑k * (-2 * gc x_1 * ga x_1 ↑k * (x.ofLp 1 * (den x_1 x)⁻¹ * (den x_1 x)⁻¹)) + if ↑k = 1 then gc x_1 * (den x_1 x)⁻¹ else 0)
  refine sum_congr rfl fun b hb => ?_
  --> b : ℕ;  hb : b ∈ range 7
  --> ⊢ pd (unit k) (fun y => gc b * (y.ofLp 1 * (den b y)⁻¹)) x = co x ↑k * (-2 * gc b * ga b ↑k * (x.ofLp 1 * (den b x)⁻¹ * (den b x)⁻¹)) + if ↑k = 1 then gc b * (den b x)⁻¹ else 0
  rw [pd_const_mul, pd_mul (by fun_prop) (d b hb), pd_coord, pd_comp (f := den b) (hasDerivAt_inv (by linarith [den_ge F (mem_range.1 hb) x])) ((smooth_den b (n := 1)).differentiable (by simp) x), e]
  --> ⊢ gc b * ((if 1 = k then 1 else 0) * (den b x)⁻¹ + x.ofLp 1 * (-(den b x ^ 2)⁻¹ * (2 * ga b ↑k * co x ↑k))) = …
  fin_cases k <;> simp <;> ring
lemma gg_le (x) : |gg x| ≤ ∑ b ∈ range 7, |gc b| / (2*√(ga b 1)) := by
  refine (abs_sum_le_sum_abs _ _).trans (sum_le_sum fun b hb => ?_)
  --> b : ℕ;  hb : b ∈ range 7  ⊢ |gc b * (co x 1 * (den b x)⁻¹)| ≤ |gc b| / (2 * √(ga b 1))
  rw [mem_range] at hb
  --> hb : b < 7
  have a0 := @ga_pos F b 0 hb (by omega); have a1 := @ga_pos F b 1 hb (by omega); have a2 := @ga_pos F b 2 hb (by omega)
  --> a0 : 0 < ga b 0;  a1 : 0 < ga b 1;  a2 : 0 < ga b 2
  have d : 0 < den b x := by linarith [den_ge F hb x]
  rw [abs_mul, div_eq_mul_one_div]; gcongr
  --> ⊢ |co x 1 * (den b x)⁻¹| ≤ 1 / (2 * √(ga b 1))
  rw [← div_eq_mul_inv, abs_div, abs_of_pos d, div_le_div_iff₀ d (by positivity), den, sum3]
  --> ⊢ |co x 1| * (2 * √(ga b 1)) ≤ 1 * (1 + (ga b 0 * co x 0 ^ 2 + ga b 1 * co x 1 ^ 2 + ga b 2 * co x 2 ^ 2))
  have := two_mul_le_add_sq (√(ga b 1) * |co x 1|) 1
  --> this : 2 * (√(ga b 1) * |co x 1|) * 1 ≤ (√(ga b 1) * |co x 1|) ^ 2 + 1 ^ 2
  rw [mul_pow, sq_abs, Real.sq_sqrt a1.le] at this
  --> this : 2 * (√(ga b 1) * |co x 1|) * 1 ≤ ga b 1 * co x 1 ^ 2 + 1 ^ 2
  nlinarith [sq_nonneg (co x 0), sq_nonneg (co x 2)]
lemma far {j} (hj : j < nj) (h1 : 0 ≤ cd) (h2 : 0 ≤ cq) (h3 : 0 ≤ cg j) {x : Space} (hx : 1000000 ≤ ‖x‖) :
    -(0.001 + 1/√(2*Real.pi*sw 0) + 0.005*cd + 0.0001*cq + 0.02*cg j) ≤ VV j x := by
  have A : ∑ a ∈ range 5, nZ a * (-0.0001) ≤ Vn x := sum_le_sum fun a ha => by
    --> a : ℕ;  ha : a ∈ range 5
    --> ⊢ nZ a * -1e-4 ≤ nZ a * (cut / 4 * (1 / ‖x - pt (nX a)‖ ^ 2) - 1 / ‖x - pt (nX a)‖)
    refine mul_le_mul_of_nonneg_left ?_ (nZ_pos a)
    --> ⊢ -1e-4 ≤ cut / 4 * (1 / ‖x - pt (nX a)‖ ^ 2) - 1 / ‖x - pt (nX a)‖
    have : ‖pt (nX a)‖^2 ≤ 9 := by rw [mem_range] at ha; rw [nsq]; /-> ha : a < 5  ⊢ (pt (nX a)).ofLp 0 ^ 2 + (pt (nX a)).ofLp 1 ^ 2 + (pt (nX a)).ofLp 2 ^ 2 ≤ 9 -/ interval_cases a <;> simp [pt, nX, pick] <;> norm_num
    have : 1/‖x - pt (nX a)‖ ≤ 1/10000 := by gcongr; /-> ⊢ 10000 ≤ ‖x - pt (nX a)‖ -/ nlinarith [norm_sub_norm_le x (pt (nX a))]
    have : 0 ≤ cut/4*(1/‖x - pt (nX a)‖^2) := by unfold cut; /-> ⊢ 0 ≤ 5e-5 / 4 * (1 / ‖x - pt (nX a)‖ ^ 2) -/ positivity
    linarith
  norm_num [sum_range_succ, nZ] at A
  --> A : -(1 / 1250) ≤ Vn x
  have B : 0 - 1/√(2*Real.pi*sw 0) ≤ Vh j x := le_trans (sub_le_sub_right (sum_nonneg fun a ha => sum_nonneg fun _ _ => mul_nonneg (F.2.1 j hj a (mem_range.1 ha)).1 (softCoulomb_nonneg (by positivity) _)) _) (le_Vh j x (l := 0) (by omega))
  have d (b) (hb : b < 7) : 1000 * ‖x‖ ≤ den b x := by
    have g := fun k hk => mul_le_mul_of_nonneg_right (F.1 b hb k hk).1 (sq_nonneg (co x k))
    --> g : ∀ k < 3, 1e-3 * co x k ^ 2 ≤ ga b k * co x k ^ 2
    have g0 := g 0 (by omega); have g1 := g 1 (by omega); have g2 := g 2 (by omega)
    --> g0 : 1e-3 * co x 0 ^ 2 ≤ ga b 0 * co x 0 ^ 2;  g1 : 1e-3 * co x 1 ^ 2 ≤ ga b 1 * co x 1 ^ 2
    --> g2 : 1e-3 * co x 2 ^ 2 ≤ ga b 2 * co x 2 ^ 2
    simp only [den, sum3, co0, co1, co2] at *; /-> g0 : 1e-3 * x.ofLp 0 ^ 2 ≤ ga b 0 * x.ofLp 0 ^ 2;  g1 : 1e-3 * x.ofLp 1 ^ 2 ≤ ga b 1 * x.ofLp 1 ^ 2;  g2 : 1e-3 * x.ofLp 2 ^ 2 ≤ ga b 2 * x.ofLp 2 ^ 2  ⊢ 1000 * ‖x‖ ≤ 1 + (ga b 0 * x.ofLp 0 ^ 2 + ga b 1 * x.ofLp 1 ^ 2 + ga b 2 * x.ofLp 2 ^ 2) -/ nlinarith [nsq x]
  have w (b) (hb : b < 7) (k) : |co x k * (den b x)⁻¹| ≤ 0.001 := by
    have : |co x k| ≤ ‖x‖ := by unfold co pick; /-> ⊢ |if k = 0 then x.ofLp 0 else if k = 1 then x.ofLp 1 else x.ofLp 2| ≤ ‖x‖ -/ split_ifs <;> exact PiLp.norm_apply_le x _
    have p : 0 < den b x := by linarith [d b hb]
    rw [← div_eq_mul_inv, abs_div, abs_of_pos p, div_le_iff₀ p]; /-> ⊢ |co x k| ≤ 1e-3 * den b x -/ linarith [d b hb]
  have S (f : ℕ → ℝ) (c : ℝ) (h : ∀ b < 7, |f b| ≤ c) : |∑ b ∈ range 7, gc b * f b| ≤ 20*c := by
    refine (abs_sum_le_sum_abs _ _).trans (le_trans ?_ (mul_le_mul_of_nonneg_right F.2.2.2.1 ((abs_nonneg _).trans (h 0 (by omega)))))
    --> ⊢ ∑ i ∈ range 7, |gc i * f i| ≤ (∑ b ∈ range 7, |gc b|) * c
    rw [sum_mul]; /-> ⊢ ∑ i ∈ range 7, |gc i * f i| ≤ ∑ i ∈ range 7, |gc i| * c -/ exact sum_le_sum fun b hb => by rw [abs_mul]; gcongr; /-> b : ℕ;  hb : b ∈ range 7  ⊢ |f b| ≤ c -/ exact h b (mem_range.1 hb)
  have G : |gg x| ≤ 20*0.001 := S _ _ fun b hb => w b hb 1
  have D (k) (hk : k < 3) : |gD k x| ≤ 20*(2*100*0.001*0.001) + 20*0.00005 := by
    refine (abs_add_le _ _).trans (add_le_add ?_ ?_)
    --> ⊢ |co x k * ∑ b ∈ range 7, -2 * gc b * ga b k * (co x 1 * (den b x)⁻¹ * (den b x)⁻¹)| ≤ 20 * (2 * 100 * 1e-3 * 1e-3)
    · refine le_trans (le_of_eq ?_) (S (fun b => -2*ga b k*(co x k * (den b x)⁻¹)*(co x 1 * (den b x)⁻¹)) _ fun b hb => ?_)
      --> ⊢ … = |∑ b ∈ range 7, gc b * (-2 * ga b k * (co x k * (den b x)⁻¹) * (co x 1 * (den b x)⁻¹))|
      · rw [mul_sum]; congr 1; /-> ⊢ ∑ i ∈ range 7, co x k * (-2 * gc i * ga i k * (co x 1 * (den i x)⁻¹ * (den i x)⁻¹)) = … -/ exact sum_congr rfl fun _ _ => by ring
      --> b : ℕ;  hb : b < 7
      --> ⊢ |-2 * ga b k * (co x k * (den b x)⁻¹) * (co x 1 * (den b x)⁻¹)| ≤ 2 * 100 * 1e-3 * 1e-3
      · rw [abs_mul, abs_mul, abs_mul, abs_neg, abs_two, abs_of_pos (ga_pos F hb hk)]; gcongr
        --> ⊢ ga b k ≤ 100
        exacts [(F.1 b hb k hk).2, w b hb k, w b hb 1]
    --> ⊢ |if k = 1 then ∑ b ∈ range 7, gc b * (den b x)⁻¹ else 0| ≤ 20 * 5e-5
    · split_ifs
      --> h✝ : k = 1  ⊢ |∑ b ∈ range 7, gc b * (den b x)⁻¹| ≤ 20 * 5e-5
      · refine S _ _ fun b hb => ?_
        --> b : ℕ;  hb : b < 7  ⊢ |(den b x)⁻¹| ≤ 5e-5
        rw [abs_inv]; apply inv_le_of_inv_le₀ (by norm_num); norm_num; /-> ⊢ 20000 ≤ |den b x| -/ linarith [d b hb, le_abs_self (den b x)]
      --> h✝ : ¬k = 1  ⊢ |0| ≤ 20 * 5e-5
      · norm_num
  have E (k) (hk : k < 3) : gD k x * gD k x ≤ 0.0001/3 := by have := abs_le.1 (D k hk); /-> this : -(20 * (2 * 100 * 1e-3 * 1e-3) + 20 * 5e-5) ≤ gD k x ∧ gD k x ≤ 20 * (2 * 100 * 1e-3 * 1e-3) + 20 * 5e-5 -/ nlinarith only [this.1, this.2]
  simp only [VV, Vg, sum3]
  --> ⊢ … ≤ Vn x + Vh j x + (cd * gD 1 x + -cq * (gD 0 x * gD 0 x + gD 1 x * gD 1 x + gD 2 x * gD 2 x) + -cg j * gg x)
  linear_combination A + B + cd * (abs_le.1 (D 1 (by omega))).1 + cq * (E 0 (by omega) + E 1 (by omega) + E 2 (by omega)) + cg j * (abs_le.1 G).2
end Cv
end
end

-- Module HF
def HF.Facts : Prop :=
  (∀ «p» : ℕ, «p» < (Numerics.«nb») → ((0 : ℝ) < (Numerics.«ba» «p»))) ∧
  (∀ «s» : ℕ, «s» < (2 : ℕ) → (∀ «i» : ℕ, «i» < (4 : ℕ) → ((0 : ℝ) < (Numerics.«bW» «s» «i» «i»)))) ∧
  (((∑ «p» ∈ Finset.range (Numerics.«nb»), (∑ «q» ∈ Finset.range (Numerics.«nb»), (((Numerics.«bD» (0 … (the rest restates the numerics in Lean)
section
noncomputable section
namespace Cv
open QM Finset Numerics
lemma nuc_sum (y : Space) : (nuclei.map fun n => n.1 / ‖y - n.2‖).sum = ∑ a ∈ range 5, nZ a * (1/‖y - pt (nX a)‖) := by
  simp [nuclei, sum_range_succ, nZ, nX, pt, pick]; /-> ⊢ 4 / ‖y - !₂[0, 0, 0]‖ + (‖y - !₂[-2.589, 0, -0.836]‖⁻¹ + (‖y - !₂[2.589, 0, -0.836]‖⁻¹ + (‖y - !₂[2.589, 0, 0.836]‖⁻¹ + ‖y - !₂[-2.589, 0, 0.836]‖⁻¹))) = 4 * ‖y - !₂[0, 0, 0]‖⁻¹ + ‖y - !₂[-2.589, 0, -0.836]‖⁻¹ + ‖y - !₂[2.589, 0, -0.836]‖⁻¹ + ‖y - !₂[2.589, 0, 0.836]‖⁻¹ + ‖y - !₂[-2.589, 0, 0.836]‖⁻¹ -/ ring
def bf (p : ℕ) := gto (ba p) (pt (bc p)) 0
lemma pt_ap (a) (k : Fin 3) : pt a k = a k := by fin_cases k <;> rfl
lemma hsum (p q F) : hermiteSum (ba p) (pt (bc p)) 0 (ba q) (pt (bc q)) 0 F = bE p q * F ![0,0,0] := by
  simp [hermiteSum, bE, prod_range_succ, pt_ap]; /-> ⊢ qm_product (ba p) (bc p 0) 0 (ba q) (bc q 0) 0 0 * (qm_product (ba p) (bc p 1) 0 (ba q) (bc q 1) 0 0 * (qm_product (ba p) (bc p 2) 0 (ba q) (bc q 2) 0 0 * F ![0, 0, 0])) = qm_product (ba p) (bc p 0) 0 (ba q) (bc q 0) 0 0 * qm_product (ba p) (bc p 1) 0 (ba q) (bc q 1) 0 0 * qm_product (ba p) (bc p 2) 0 (ba q) (bc q 2) 0 0 * F ![0, 0, 0] -/ ring
lemma hf_bound (F : HF.Facts) : (molecule 7 4 nuclei).groundEnergy < nuclearRepulsion nuclei + eup := by
  have t (p) (hp : p < nb) : Trial (bf p) := by have := F.1 p hp; unfold bf; /-> this : 0 < ba p  ⊢ Trial (gto (ba p) (pt (bc p)) 0) -/ fun_prop (disch := assumption)
  have pp {p q} (hp : p < nb) (hq : q < nb) := add_pos (F.1 p hp) (F.1 q hq)
  --> pp : ∀ {p q : ℕ}, p < nb → q < nb → 0 < ba p + ba q
  have O (s) (hs : s < 2) (n) (hn : n ≤ 4) : Orbitals n (combine nb bf (bU s)) :=
    orbitals_of_gramSchmidt t bS (bco s) (bW s) (fun p hp q hq => by simp [bf, gto_overlap (pp hp hq), bS, prod_range, pt_ap])
      (fun j _ i _ => by rw [bW]) (fun i p => by rw [bU]) fun i hi => F.2.1 s hs i (by omega)
  have A := O 0 (by omega) 4 le_rfl
  --> A : Orbitals 4 (combine nb bf (bU 0))
  have B := O 1 (by omega) 3 (by omega)
  --> B : Orbitals 3 (combine nb bf (bU 1))
  obtain ⟨a, b, c⟩ := occupy_spec (N := 7) A B rfl
  --> a : Trial (occupy 7 4 (combine nb bf (bU 0)) (combine nb bf (bU 1)))
  --> b : Pauli 4 (occupy 7 4 (combine nb bf (bU 0)) (combine nb bf (bU 1)))
  --> c : ∫ (x : Config 7), occupy 7 4 (combine nb bf (bU 0)) (combine nb bf (bU 1)) x ^ 2 = 1
  refine (regular_molecule ..).groundEnergy_lt ((smoothable_pauli 4).admits a b) ?_
  --> ⊢ (molecule 7 4 nuclei).energy (occupy 7 4 (combine nb bf (bU 0)) (combine nb bf (bU 1))) < (nuclearRepulsion nuclei + eup) * ∫ (x : Config 7), occupy 7 4 (combine nb bf (bU 0)) (combine nb bf (bU 1)) x ^ 2
  rw [c, mul_one, ← form_self, (elements_molecule 7 4 nuclei).density t (P := bD 0) (Q := bD 1) A B rfl (fun _ _ => rfl) (fun _ _ => rfl), add_assoc, add_lt_add_iff_left]
  --> ⊢ ∑ p ∈ range nb, ∑ q ∈ range nb, (bD 0 p q + bD 1 p q) * form₁ (fun y => -(List.map (fun n => n.1 / ‖y - n.2‖) nuclei).sum) (bf p) (bf q) + (∑ p ∈ range nb, ∑ q ∈ range nb, ∑ r ∈ range nb, ∑ s ∈ range nb, ((bD 0 p q + bD 1 p q) * (bD 0 r s + bD 1 r s) - bD 0 p s * bD 0 q r - bD 1 p s * bD 1 q r) * ∫ (y : Space) (z : Space), (bf p * bf q) y * (bf r * bf s) z / ‖y - z‖) / 2 < eup
  refine lt_of_eq_of_lt ?_ F.2.2.1
  --> ⊢ … = ∑ p ∈ range nb, ∑ q ∈ range nb, (bD 0 p q + bD 1 p q) * bH p q + (∑ p ∈ range nb, ∑ q ∈ range nb, ∑ r ∈ range nb, ∑ s ∈ range nb, ((bD 0 p q + bD 1 p q) * (bD 0 r s + bD 1 r s) - bD 0 p s * bD 0 q r - bD 1 p s * bD 1 q r) * bG p q r s) / 2
  refine congrArg₂ (· + · / 2) ?_ ?_ <;> refine sum_congr rfl fun p hp => sum_congr rfl fun q hq => ?_ <;> rw [mem_range] at hp hq
  --> p : ℕ;  hp : p < nb;  q : ℕ;  hq : q < nb  ⊢ … = (bD 0 p q + bD 1 p q) * bH p q
  · congr 1
    --> ⊢ form₁ (fun y => -(List.map (fun n => n.1 / ‖y - n.2‖) nuclei).sum) (bf p) (bf q) = bH p q
    have tp := t p hp; have tq := t q hq
    --> tp : Trial (bf p);  tq : Trial (bf q)
    simp only [nuc_sum]
    --> ⊢ form₁ (fun y => -∑ a ∈ range 5, nZ a * (1 / ‖y - pt (nX a)‖)) (bf p) (bf q) = bH p q
    rw [form₁_eq (by fun_prop) tp tq, bH, sub_eq_add_neg]; congr 1
    --> ⊢ ∑ k, (∫ (x : Space), pd (unit k) (bf p) x * pd (unit k) (bf q) x) / 2 = ∑ k ∈ range 3, bT p q k / 2
    · simp [bf, gto_slopes (pp hp hq), sum_range, bT, prod_range, pt_ap, Fin.val_inj]
    --> ⊢ ∫ (x : Space), (-∑ a ∈ range 5, nZ a * (1 / ‖x - pt (nX a)‖)) * (bf p x * bf q x) = -∑ a ∈ range 5, nZ a * bV p q a
    · simp only [neg_mul, integral_neg, sum_mul, mul_assoc]
      --> ⊢ -∫ (a : Space), ∑ x ∈ range 5, nZ x * (1 / ‖a - pt (nX x)‖ * (bf p a * bf q a)) = -∑ a ∈ range 5, nZ a * bV p q a
      rw [integral_finsetSum _ (by intros; /-> a✝ : i✝ ∈ range 5  ⊢ Integrable (fun a => nZ i✝ * (1 / ‖a - pt (nX i✝)‖ * (bf p a * bf q a))) volume -/ fun_prop)]
      --> ⊢ -∑ i ∈ range 5, ∫ (a : Space), nZ i * (1 / ‖a - pt (nX i)‖ * (bf p a * bf q a)) = -∑ a ∈ range 5, nZ a * bV p q a
      simp only [integral_const_mul, bf, gto_coulomb (pp hp hq), hsum, hermiteCoulomb_zero]
      --> ⊢ -∑ i ∈ range 5, nZ i * (2 * Real.pi / (ba p + ba q) * (bE p q * ((-2 * (ba p + ba q)) ^ 0 * boys 0 ((ba p + ba q) * ((productCentre (ba p) (pt (bc p)) (ba q) (pt (bc q)) - pt (nX i)).ofLp 0 ^ 2 + (productCentre (ba p) (pt (bc p)) (ba q) (pt (bc q)) - pt (nX i)).ofLp 1 ^ 2 + (productCentre (ba p) (pt (bc p)) (ba q) (pt (bc q)) - pt (nX i)).ofLp 2 ^ 2))))) = -∑ a ∈ range 5, nZ a * bV p q a
      simp [bV, sum3, bP, productCentre, pt_ap]
  --> p : ℕ;  hp : p < nb;  q : ℕ;  hq : q < nb
  --> ⊢ ∑ r ∈ range nb, ∑ s ∈ range nb, ((bD 0 p q + bD 1 p q) * (bD 0 r s + bD 1 r s) - bD 0 p s * bD 0 q r - bD 1 p s * bD 1 q r) * ∫ (y : Space) (z : Space), (bf p * bf q) y * (bf r * bf s) z / ‖y - z‖ = ∑ r ∈ range nb, ∑ s ∈ range nb, ((bD 0 p q + bD 1 p q) * (bD 0 r s + bD 1 r s) - bD 0 p s * bD 0 q r - bD 1 p s * bD 1 q r) * bG p q r s
  · refine sum_congr rfl fun r hr => sum_congr rfl fun s hs => ?_
    --> r : ℕ;  hr : r ∈ range nb;  s : ℕ;  hs : s ∈ range nb
    --> ⊢ ((bD 0 p q + bD 1 p q) * (bD 0 r s + bD 1 r s) - bD 0 p s * bD 0 q r - bD 1 p s * bD 1 q r) * ∫ (y : Space) (z : Space), (bf p * bf q) y * (bf r * bf s) z / ‖y - z‖ = ((bD 0 p q + bD 1 p q) * (bD 0 r s + bD 1 r s) - bD 0 p s * bD 0 q r - bD 1 p s * bD 1 q r) * bG p q r s
    rw [mem_range] at hr hs; congr 1
    --> hr : r < nb;  hs : s < nb
    --> ⊢ ∫ (y : Space) (z : Space), (bf p * bf q) y * (bf r * bf s) z / ‖y - z‖ = bG p q r s
    simp only [Pi.mul_apply, bf, gto_repulsion (pp hp hq) (pp hr hs), hsum, show ![0,0,0] + ![0,0,0] = ![0,0,0] by decide, hermiteCoulomb_zero]
    simp [bG, sum3, bP, productCentre, pt_ap]
end Cv
end
end

-- Module Cert
def Cert.Facts : Prop :=
  (∀ «j» : ℕ, «j» < (Numerics.«nj») → (((0 : ℝ) ≤ (Numerics.«cd»)) ∧ (((0 : ℝ) ≤ (Numerics.«cq»)) ∧ (((0 : ℝ) ≤ (Numerics.«cg» «j»)) ∧ ((Numerics.«fermi» «j») ≤ (-(((((0.001 : ℝ) + ((1 : ℝ) / (Real.sqrt (((2 : ℝ) * Real.pi) * (Numerics.«sw» (0 : ℕ)))))) + ((0.005 : ℝ) * (Numerics.«cd»))) + ((0.0001 : ℝ) * (Numerics.«cq»))) + ((0.02 : ℝ) * (Numerics.«cg» «j»))))))))) ∧
  True
section
noncomputable section
namespace Cv
open QM Finset Numerics
def root : Set Space := {x | (0 ≤ x 0 ∧ x 0 < 2097152) ∧ (-1048576 ≤ x 1 ∧ x 1 < 1048576) ∧ 0 ≤ x 2 ∧ x 2 < 2097152}
def chi (p s : ℕ) : ℝ := (-1)^(p%2*(s%2) + p/2*(s/2)) / 2
def par (p : ℕ) (u : Space → ℝ) (x : Space) : ℝ := ∑ s ∈ range 4, chi p s * u (rf (flp s) x)
def zf (J a : ℕ) (x : Space) : ℝ := ∑ c ∈ range (nc J), zv J c a / ch J c^3 * (cell J c).indicator (fun _ => 1) x
lemma zf_rapid (J a) : Rapid (zf J a) := Rapid.sum _ fun c _ => (cube_rapid _ _).const_mul _
lemma par_rapid (p) {f} (h : Rapid f) : Rapid (par p f) := Rapid.sum _ fun s hs => ((sgf (mem_range.1 hs)).rapid h).const_mul _
lemma ind_mul (S : Set Space) (f : Space → ℝ) (x) : S.indicator (fun _ => 1) x * f x = S.indicator f x := by by_cases h : x ∈ S <;> simp [h]
lemma zf_int (J a) {u : Space → ℝ} (hu : Integrable u) : ∫ x, zf J a x * u x = ∑ c ∈ range (nc J), zv J c a / ch J c^3 * ∫ x in cell J c, u x := by
  simp only [zf, sum_mul, mul_assoc, ind_mul, cell]
  --> ⊢ ∫ (x : Space), ∑ x_1 ∈ range (nc J), zv J x_1 a / ch J x_1 ^ 3 * (cube (ca J x_1) (ch J x_1)).indicator u x = ∑ c ∈ range (nc J), zv J c a / ch J c ^ 3 * ∫ (x : Space) in cube (ca J c) (ch J c), u x
  rw [integral_finsetSum _ fun _ _ => (hu.indicator mcube).const_mul _]
  --> ⊢ ∑ i ∈ range (nc J), ∫ (a_1 : Space), zv J i a / ch J i ^ 3 * (cube (ca J i) (ch J i)).indicator u a_1 = …
  simp only [integral_const_mul, integral_indicator mcube]
lemma imul {f g : Space → ℝ} (hf : Rapid f) (hg : Rapid g) : Integrable fun x => f x * g x := by fun_prop
lemma Sg.adj {ε} (h : Sg ε) (f u : Space → ℝ) : ∫ x, f (rf ε x) * u x = ∫ x, f x * u (rf ε x) := by
  rw [← (h.sim fun x => f x * u (rf ε x)).1]; /-> ⊢ ∫ (x : Space), f (rf ε x) * u x = ∫ (y : Space), f (rf ε y) * u (rf ε (rf ε y)) -/ simp only [h.inv]
lemma par_adj (p) {f u} (hf : Rapid f) (hu : Rapid u) : ∫ x, par p f x * u x = ∫ x, f x * par p u x := by
  simp only [par, sum_mul, mul_sum, mul_assoc, mul_left_comm (f _)]
  --> ⊢ ∫ (x : Space), ∑ x_1 ∈ range 4, chi p x_1 * (f (rf (flp x_1) x) * u x) = ∫ (x : Space), ∑ x_1 ∈ range 4, chi p x_1 * (f x * u (rf (flp x_1) x))
  rw [integral_finsetSum _ fun s hs => (imul ((sgf (mem_range.1 hs)).rapid hf) hu).const_mul _, integral_finsetSum _ fun s hs => (imul hf ((sgf (mem_range.1 hs)).rapid hu)).const_mul _]
  --> ⊢ ∑ i ∈ range 4, ∫ (a : Space), chi p i * (f (rf (flp i) a) * u a) = ∑ i ∈ range 4, ∫ (a : Space), chi p i * (f a * u (rf (flp i) a))
  exact sum_congr rfl fun s hs => by rw [integral_const_mul, integral_const_mul, (sgf (mem_range.1 hs)).adj]
lemma ae_co (k) : ∀ᵐ x : Space, x k ≠ 0 := (PiLp.volume_preserving_ofLp (Fin 3)).quasiMeasurePreserving.ae (Measure.ae_eval_ne _ k 0)
lemma one_quad : ∀ᵐ x : Space, ∃ s < 4, (∀ t ∈ range 4, t ≠ s → rf (flp t) x ∉ root) ∧ (‖x‖ < 1000000 → rf (flp s) x ∈ root) := by
  filter_upwards [ae_co 0, ae_co 2] with x a b
  --> x : Space;  a : x.ofLp 0 ≠ 0;  b : x.ofLp 2 ≠ 0
  have n (k) := abs_le.1 (PiLp.norm_apply_le x k)
  --> n : ∀ (k : Fin 3), -‖x‖ ≤ x.ofLp k ∧ x.ofLp k ≤ ‖x‖
  replace a := lt_or_gt_of_ne a; replace b := lt_or_gt_of_ne b
  --> a : x.ofLp 0 < 0 ∨ 0 < x.ofLp 0;  b : x.ofLp 2 < 0 ∨ 0 < x.ofLp 2
  have := n 0; have := n 1; have := n 2
  --> this✝¹ : -‖x‖ ≤ x.ofLp 0 ∧ x.ofLp 0 ≤ ‖x‖;  this✝ : -‖x‖ ≤ x.ofLp 1 ∧ x.ofLp 1 ≤ ‖x‖
  --> this : -‖x‖ ≤ x.ofLp 2 ∧ x.ofLp 2 ≤ ‖x‖
  refine ⟨(if x 0 < 0 then 1 else 0) + (if x 2 < 0 then 2 else 0), by split_ifs <;> omega, fun t ht => ?_, ?_⟩
  --> t : ℕ;  ht : t ∈ range 4
  --> ⊢ (t ≠ (if x.ofLp 0 < 0 then 1 else 0) + if x.ofLp 2 < 0 then 2 else 0) → rf (flp t) x ∉ root
  · rw [mem_range] at ht; /-> ht : t < 4 -/ interval_cases t <;> norm_num [root, flp, pick] <;> grind
  --> ⊢ ‖x‖ < 1000000 → rf (flp ((if x.ofLp 0 < 0 then 1 else 0) + if x.ofLp 2 < 0 then 2 else 0)) x ∈ root
  · split_ifs <;> norm_num [root, flp, pick] <;> grind
lemma par_dens (V) {u} (hu : Test u) (x) : ∑ p ∈ range 4, dens V (par p u) x = ∑ s ∈ range 4, dens V (fun x => u (rf (flp s) x)) x := by
  have d (p v) : pd v (par p u) x = ∑ s ∈ range 4, chi p s * pd v (fun x => u (rf (flp s) x)) x := by
    unfold par; rw [pd_sum _ fun s hs => ((((sgf (mem_range.1 hs)).sim u).2.1 hu).const_mul _).differentiableAt]
    --> ⊢ ∑ i ∈ range 4, pd v (fun x => chi p i * u (rf (flp i) x)) x = …
    simp only [pd_const_mul]
  simp only [dens, gradSq, d, par, sum4, Fin.sum_univ_three, chi]; norm_num; ring
lemma par_wall {p} (hp : p < 4) (u) : Wall p (par p u) := by
  intro k hk x hx
  --> k : Fin 3;  hk : flp p ↑k = -1;  x : Space;  hx : x.ofLp k = 0  ⊢ par p u x = 0
  have e (ε) : rf ε x = !₂[ε 0 * x 0, ε 1 * x 1, ε 2 * x 2] := by ext k; /-> hk : flp p ↑k✝ = -1;  hx : x.ofLp k✝ = 0  ⊢ (rf ε x).ofLp k = !₂[ε 0 * x.ofLp 0, ε 1 * x.ofLp 1, ε 2 * x.ofLp 2].ofLp k -/ fin_cases k <;> rfl
  obtain rfl | rfl | rfl : k = 0 ∨ k = 1 ∨ k = 2 := by omega
  all_goals interval_cases p <;> norm_num [flp, pick] at hk <;> norm_num [par, sum4, e, chi, flp, pick, hx] <;> ring
variable (M : Mesh.Facts)
include M
lemma root_eq {J} (hJ : J < 4*nj) : cell J (nc J) = root := by
  ext x; /-> x : Space  ⊢ x ∈ cell J (nc J) ↔ x ∈ root -/ norm_num [cell, cube, cuboid, all3, root, M.2.1 J hJ]
lemma zf_norm {J} (hJ : J < 4*nj) (p a) : ∫ x, par p (zf J a) x^2 ≤ ∑ c ∈ range (nc J), zv J c a^2 / ch J c^3 := by
  have r := zf_rapid J a
  --> r : Rapid (zf J a)
  have mc (c) : MeasurableSet (cell J c) := mcube
  have cs (x) : zf J a x^2 ≤ root.indicator (fun _ => 1) x * ∑ c ∈ range (nc J), (zv J c a / ch J c^3)^2 * (cell J c).indicator (fun _ => 1) x := by
    rw [← root_eq M hJ, ← cover M hJ]
    --> ⊢ zf J a x ^ 2 ≤ (∑ c ∈ range (nc J), (cell J c).indicator (fun x => 1) x) * …
    apply sum_sq_le_sum_mul_sum_of_sq_le_mul <;> intro c _ <;> by_cases h : x ∈ cell J c <;> simp [h, sq_nonneg]
  --> cs : ∀ (x : Space), zf J a x ^ 2 ≤ root.indicator (fun x => 1) x * ∑ c ∈ range (nc J), (zv J c a / ch J c ^ 3) ^ 2 * (cell J c).indicator (fun x => 1) x
  have z (x) (h : x ∉ root) : zf J a x = 0 := by simpa [h] using cs x
  have i : Integrable fun x => zf J a x^2 := by fun_prop
  have e : ∫ x, par p (zf J a) x^2 = ∫ x, (∑ s ∈ range 4, zf J a (rf (flp s) x)^2)/4 := by
    refine integral_congr_ae (one_quad.mono fun x ⟨s, hs, h, _⟩ => ?_)
    --> x : Space
    --> x✝ : ∃ s < 4, (∀ t ∈ range 4, t ≠ s → rf (flp t) x ∉ root) ∧ (‖x‖ < 1000000 → rf (flp s) x ∈ root)
    --> s : ℕ;  hs : s < 4;  h : ∀ t ∈ range 4, t ≠ s → rf (flp t) x ∉ root
    --> right✝ : ‖x‖ < 1000000 → rf (flp s) x ∈ root
    --> ⊢ (fun x => par p (zf J a) x ^ 2) x = (fun x => (∑ s ∈ range 4, zf J a (rf (flp s) x) ^ 2) / 4) x
    simp only [par]
    --> ⊢ (∑ s ∈ range 4, chi p s * zf J a (rf (flp s) x)) ^ 2 = (∑ s ∈ range 4, zf J a (rf (flp s) x) ^ 2) / 4
    rw [sum_eq_single_of_mem s (mem_range.2 hs) fun t a b => by simp [z _ (h t a b)], sum_eq_single_of_mem s (mem_range.2 hs) fun t a b => by simp [z _ (h t a b)], mul_pow, chi, div_pow, pow_right_comm]
    --> ⊢ ((-1) ^ 2) ^ (p % 2 * (s % 2) + p / 2 * (s / 2)) / 2 ^ 2 * zf J a (rf (flp s) x) ^ 2 = zf J a (rf (flp s) x) ^ 2 / 4
    norm_num; /-> ⊢ 1 / 4 * zf J a (rf (flp s) x) ^ 2 = zf J a (rf (flp s) x) ^ 2 / 4 -/ ring
  rw [e, integral_div, integral_finsetSum _ fun s hs => (sgf (mem_range.1 hs)).integ i, sum_congr rfl fun s hs => ((sgf (mem_range.1 hs)).sim fun x => zf J a x^2).1]
  --> ⊢ (∑ s ∈ range 4, ∫ (y : Space), zf J a y ^ 2) / 4 ≤ ∑ c ∈ range (nc J), zv J c a ^ 2 / ch J c ^ 3
  rw [sum_const, card_range, nsmul_eq_mul, Nat.cast_ofNat, mul_div_cancel_left₀ _ (by norm_num)]
  --> ⊢ ∫ (y : Space), zf J a y ^ 2 ≤ ∑ c ∈ range (nc J), zv J c a ^ 2 / ch J c ^ 3
  have i2 (c) (_ : c ∈ range (nc J)) := (cube_rapid (ca J c) (ch J c)).integrable.const_mul ((zv J c a / ch J c^3)^2)
  --> i2 : ∀ c ∈ range (nc J), Integrable (fun x => (zv J c a / ch J c ^ 3) ^ 2 * (cube (ca J c) (ch J c)).indicator (fun x => 1) x) volume
  refine (integral_mono i (integrable_finsetSum _ i2) fun x => (cs x).trans (mul_le_of_le_one_left (sum_nonneg fun _ _ => mul_nonneg (sq_nonneg _) (Set.indicator_nonneg (by simp) _)) (by by_cases h : x ∈ root <;> simp [h]))).trans_eq ?_
  --> ⊢ ∫ (x : Space), ∑ i ∈ range (nc J), (zv J i a / ch J i ^ 3) ^ 2 * (cube (ca J i) (ch J i)).indicator (fun x => 1) x = …
  rw [integral_finsetSum _ i2]
  --> ⊢ ∑ i ∈ range (nc J), ∫ (a_1 : Space), (zv J i a / ch J i ^ 3) ^ 2 * (cube (ca J i) (ch J i)).indicator (fun x => 1) a_1 = …
  refine sum_congr rfl fun c hc => ?_
  --> c : ℕ;  hc : c ∈ range (nc J)
  --> ⊢ ∫ (a_1 : Space), (zv J c a / ch J c ^ 3) ^ 2 * (cube (ca J c) (ch J c)).indicator (fun x => 1) a_1 = zv J c a ^ 2 / ch J c ^ 3
  have h := (M.1 J hJ c (mem_range.1 hc)).1
  --> h : 0 < ch J c
  rw [integral_const_mul, integral_indicator mcube, cube_const h]; /-> ⊢ (zv J c a / ch J c ^ 3) ^ 2 * (ch J c ^ 3 * 1) = zv J c a ^ 2 / ch J c ^ 3 -/ field_simp
variable (P : Pot.Facts) (F : Cert.Facts) {j : ℕ} (hj : j < nj)
include P F hj
lemma one_body {u} (hu : Test u) : 0 ≤ (∫ x, dens (fun x => VV j x - fermi j) u x) + ∑ p ∈ range 4, ∑ a ∈ range (nrk (4*j+p)), (∫ x, par p (zf (4*j+p) a) x * u x)^2 := by
  set V := fun x => VV j x - fermi j
  --> ⊢ 0 ≤ (∫ (x : Space), dens V u x) + …
  have w : Weight V := (w_VV P j).sub (by fun_prop)
  have mr : MeasurableSet root := root_eq M (J := 0) (by omega) ▸ mcube
  have tu (s) (hs : s ∈ range 4) := ((sgf (mem_range.1 hs)).sim u).2.1 hu
  --> tu : ∀ s ∈ range 4, Test fun y => u (rf (flp s) y)
  have tp (p) : Test (par p u) := Test.sum _ fun s hs => (tu s hs).const_mul _
  have A : ∑ p ∈ range 4, ∫ x in root, dens V (par p u) x ≤ ∫ x, dens V u x := by
    rw [← integral_finsetSum _ fun p _ => (idens w (tp p)).restrict]
    --> ⊢ ∫ (a : Space) in root, ∑ i ∈ range 4, dens V (par i u) a ≤ ∫ (x : Space), dens V u x
    simp only [par_dens V hu]
    --> ⊢ ∫ (a : Space) in root, ∑ s ∈ range 4, dens V (fun x => u (rf (flp s) x)) a ≤ ∫ (x : Space), dens V u x
    rw [integral_finsetSum _ fun s hs => (idens w (tu s hs)).restrict]
    --> ⊢ ∑ i ∈ range 4, ∫ (a : Space) in root, dens V (fun y => u (rf (flp i) y)) a ≤ ∫ (x : Space), dens V u x
    simp only [← integral_indicator mr]
    --> ⊢ ∑ x ∈ range 4, ∫ (x_1 : Space), root.indicator (dens V fun y => u (rf (flp x) y)) x_1 ∂volume ≤ ∫ (x : Space), dens V u x
    have i (s) (hs : s ∈ range 4) := (sgf (mem_range.1 hs)).integ ((idens w (tu s hs)).indicator mr)
    --> i : ∀ s ∈ range 4, Integrable (fun x => root.indicator (dens V fun y => u (rf (flp s) y)) (rf (flp s) x)) volume
    rw [← sum_congr rfl fun s hs => ((sgf (mem_range.1 hs)).sim (root.indicator (dens V fun x => u (rf (flp s) x)))).1, ← integral_finsetSum _ i]
    --> ⊢ ∫ (a : Space), ∑ i ∈ range 4, root.indicator (dens V fun y => u (rf (flp i) y)) (rf (flp i) a) ≤ ∫ (x : Space), dens V u x
    refine integral_mono_ae (integrable_finsetSum _ i) (idens w hu) (one_quad.mono fun x ⟨s, hs, h, g⟩ => ?_)
    --> x : Space
    --> x✝ : ∃ s < 4, (∀ t ∈ range 4, t ≠ s → rf (flp t) x ∉ root) ∧ (‖x‖ < 1000000 → rf (flp s) x ∈ root)
    --> s : ℕ;  hs : s < 4;  h : ∀ t ∈ range 4, t ≠ s → rf (flp t) x ∉ root
    --> g : ‖x‖ < 1000000 → rf (flp s) x ∈ root
    --> ⊢ (fun a => ∑ i ∈ range 4, root.indicator (dens V fun y => u (rf (flp i) y)) (rf (flp i) a)) x ≤ dens V u x
    dsimp only
    --> ⊢ ∑ i ∈ range 4, root.indicator (dens V fun y => u (rf (flp i) y)) (rf (flp i) x) ≤ dens V u x
    rw [sum_eq_single_of_mem s (mem_range.2 hs) fun t a b => by simp [h t a b]]
    --> ⊢ root.indicator (dens V fun y => u (rf (flp s) y)) (rf (flp s) x) ≤ dens V u x
    by_cases m : rf (flp s) x ∈ root
    --> m : rf (flp s) x ∈ root
    · simp [m, dens, ((sgf hs).sim u).2.2, (sgf hs).inv, V, vv_rf hs]
    --> m : rf (flp s) x ∉ root
    · obtain ⟨a, b, c, d⟩ := F.1 j hj
      --> a : 0 ≤ cd;  b : 0 ≤ cq;  c : 0 ≤ cg j
      --> d : fermi j ≤ -(1e-3 + 1 / √(2 * Real.pi * sw 0) + 5e-3 * cd + 1e-4 * cq + 2e-2 * cg j)
      have : 0 ≤ V x := sub_nonneg.2 (d.trans (far P hj a b c (not_lt.1 (mt g m))))
      rw [Set.indicator_of_notMem m, dens, gradSq]; /-> ⊢ 0 ≤ 0.4996 * ∑ k, pd (unit k) u x ^ 2 + V x * u x ^ 2 -/ positivity
  grw [← A]
  --> ⊢ 0 ≤ (∑ p ∈ range 4, ∫ (x : Space) in root, dens V (par p u) x) + …
  rw [← sum_add_distrib]
  --> ⊢ 0 ≤ ∑ x ∈ range 4, ((∫ (x_1 : Space) in root, dens V (par x u) x_1) + ∑ a ∈ range (nrk (4 * j + x)), (∫ (x_1 : Space), par x (zf (4 * j + x) a) x_1 * u x_1) ^ 2)
  refine sum_nonneg fun p hp => ?_
  --> p : ℕ;  hp : p ∈ range 4
  --> ⊢ 0 ≤ (∫ (x : Space) in root, dens V (par p u) x) + ∑ a ∈ range (nrk (4 * j + p)), (∫ (x : Space), par p (zf (4 * j + p) a) x * u x) ^ 2
  rw [mem_range] at hp
  --> hp : p < 4
  have hJ : 4*j+p < 4*nj := by omega
  have := mesh_ineq M hJ P (w_VV P _) (tp p) (by rw [show (4*j+p)%4 = p by omega]; /-> ⊢ Wall p (par p u) -/ exact par_wall hp u)
  --> this : 0 ≤ (∫ (x : Space) in cell (4 * j + p) (nc (4 * j + p)), dens (fun x => VV ((4 * j + p) / 4) x - fermi ((4 * j + p) / 4)) (par p u) x) + ∑ a ∈ range (nrk (4 * j + p)), (∑ c ∈ range (nc (4 * j + p)), zv (4 * j + p) c a / ch (4 * j + p) c ^ 3 * ∫ (x : Space) in cell (4 * j + p) c, par p u x) ^ 2
  rw [root_eq M hJ, show (4*j+p)/4 = j by omega] at this
  --> this : 0 ≤ (∫ (x : Space) in root, dens (fun x => VV j x - fermi j) (par p u) x) + …
  simpa only [par_adj p (zf_rapid _ _) hu.rapid, zf_int _ _ (tp p).integrable] using this
omit M F in
lemma ons (x : Config 7) (hx : ∀ i k, i ≠ k → 0 < ‖x i - x k‖) : ∑ i, Vh j (x i) - eself j ≤ ∑ i, ∑ k ∈ Iio i, 1/‖x i - x k‖ := by
  choose l hl e using fun i => exists_mem_eq_sup' (s := range 44) (by simp) fun l => Vl j l (x i)
  --> l : Fin 7 → ℕ;  hl : ∀ (i : Fin 7), l i ∈ range 44
  --> e : ∀ (i : Fin 7), ((range 44).sup' ⋯ fun l => Vl j l (x i)) = Vl j (l i) (x i)
  have := onsager_clouds x (w := fun i => sw (l i)) (fun i => P.2.2.1 _ (mem_range.1 (hl i))) (range 13 ×ˢ range 4) (fun a => qq j a.1) (fun a => pt fun k => flp a.2 k * qp j a.1 k) (v := fun a => qv j a.1)
    fun a ha => (P.2.1 j hj _ (mem_range.1 (mem_product.1 ha).1)).2
  refine le_trans (le_of_eq ?_) (this.trans (sum_le_sum fun i _ => sum_le_sum fun k hk => softCoulomb_le _ (hx i k (mem_Iio.1 hk).ne')))
  --> ⊢ ∑ i, Vh j (x i) - eself j = ∑ i, (∑ a ∈ range 13 ×ˢ range 4, qq j a.1 * softCoulomb (1 / √(sw (l i) + qv j a.1)) ‖x i - pt fun k => flp a.2 k * qp j a.1 k‖ - 1 / √(2 * Real.pi * sw (l i))) - (∑ a ∈ range 13 ×ˢ range 4, ∑ b ∈ range 13 ×ˢ range 4, qq j a.1 * softCoulomb (1 / √(qv j a.1 + qv j b.1)) ‖(pt fun k => flp a.2 k * qp j a.1 k) - pt fun k => flp b.2 k * qp j b.1 k‖ * qq j b.1) / 2
  simp only [sum_product]
  --> ⊢ ∑ i, Vh j (x i) - eself j = ∑ x_1, (∑ x_2 ∈ range 13, ∑ x_3 ∈ range 4, qq j x_2 * softCoulomb (1 / √(sw (l x_1) + qv j x_2)) ‖x x_1 - pt fun k => flp x_3 k * qp j x_2 k‖ - 1 / √(2 * Real.pi * sw (l x_1))) - (∑ x ∈ range 13, ∑ x_1 ∈ range 4, ∑ x_2 ∈ range 13, ∑ x_3 ∈ range 4, qq j x * softCoulomb (1 / √(qv j x + qv j x_2)) ‖(pt fun k => flp x_1 k * qp j x k) - pt fun k => flp x_3 k * qp j x_2 k‖ * qq j x_2) / 2
  refine congrArg₂ _ (sum_congr rfl fun i _ => e i) ?_
  --> ⊢ eself j = …
  simp only [softCoulomb_eq_boys, eself, dsq, sum3]; rfl
lemma cert {ε} (h : Sg ε) {ψ : Config 7 → ℝ} (hψ : Test ψ) (hP : Pauli 4 ψ) :
    (nuclearRepulsion nuclei + elow j) * ∫ x, ψ x^2 ≤ (molecule 7 4 nuclei).energy ψ + ∫ x, (∑ i, Vg (ε 1 * cg j) (x i)) * ψ x^2 := by
  obtain ⟨v, hv⟩ : ∃ v : Space → ℝ, ∀ x, v x = Vh j (rf ε x) + Vg (ε 1 * cg j) x - ∑ a ∈ range 5, nZ a * (1/‖x - pt (nX a)‖) := ⟨_, fun _ => rfl⟩
  have tg := temp_Vg P (ε 1 * cg j)
  --> tg : Tempered (Vg (ε 1 * cg j))
  have w : Weight v := by
    have : Slow fun x => Vh j (rf ε x) := ⟨(slow_Vh j).measurable.comp h.Q.continuous.measurable, (slow_Vh j).growth.imp fun C => .imp fun n H x => by rw [← h.Q.norm_map x]; /-> C : ℝ;  n : ℕ;  H : ∀ (x : Space), |Vh j x| ≤ C * (1 + ‖x‖) ^ n;  x : Space  ⊢ |Vh j (rf ε x)| ≤ C * (1 + ‖h.Q x‖) ^ n -/ exact H _⟩
    rw [funext hv]; /-> ⊢ Weight fun x => Vh j (rf ε x) + Vg (ε 1 * cg j) x - ∑ a ∈ range 5, nZ a * (1 / ‖x - pt (nX a)‖) -/ exact (this.weight.add tg.weight).sub (by fun_prop)
  let T := (range 4).sigma fun p => range (nrk (4*j+p))
  let f (a : (_ : ℕ) × ℕ) (x : Space) := par a.1 (zf (4*j+a.1) a.2) (rf ε x)
  have A (s) := filling_squares (t := T) (w := fun _ => 1) (f := f) (e := fermi j) s (by omega) hP hψ w (fun a _ => h.rapid (par_rapid _ (zf_rapid _ _))) (by simp) fun u hu => by
    --> s : ℕ;  u : Space → ℝ;  hu : Test u
    --> ⊢ fermi j * ∫ (y : Space), u y ^ 2 ≤ form₁ v u u + ∑ a ∈ T, 1 * (∫ (y : Space), f a y * u y) ^ 2
    have B := one_body M P F hj ((h.sim u).2.1 hu)
    --> B : 0 ≤ (∫ (x : Space), dens (fun x => VV j x - fermi j) (fun y => u (rf ε y)) x) + ∑ p ∈ range 4, ∑ a ∈ range (nrk (4 * j + p)), (∫ (x : Space), par p (zf (4 * j + p) a) x * u (rf ε x)) ^ 2
    rw [← (h.sim (dens _ _)).1] at B
    --> B : 0 ≤ (∫ (y : Space), dens (fun x => VV j x - fermi j) (fun y => u (rf ε y)) (rf ε y)) + …
    have e (x) : dens (fun x => VV j x - fermi j) (fun y => u (rf ε y)) (rf ε x) = 0.4996 * gradSq u x + v x * u x^2 - fermi j * u x^2 + ∑ a ∈ range 5, nZ a * (cut/4 * (1/‖x - pt (nX a)‖^2 * u x^2)) := by
      simp only [dens, (h.sim u).2.2, h.inv, VV, h.vn, h.vg, hv]; simp only [Vn, sum_range_succ, sum_range_zero]; ring
    simp only [e] at B
    --> B : 0 ≤ (∫ (y : Space), 0.4996 * gradSq u y + v y * u y ^ 2 - fermi j * u y ^ 2 + ∑ a ∈ range 5, nZ a * (cut / 4 * (1 / ‖y - pt (nX a)‖ ^ 2 * u y ^ 2))) + …
    rw [integral_add (by fun_prop) (by fun_prop), integral_sub (by fun_prop) (by fun_prop), integral_add (by fun_prop) (by fun_prop), integral_finsetSum _ (by intros; fun_prop)] at B
    --> B : 0 ≤ ((((∫ (a : Space), 0.4996 * gradSq u a) + ∫ (a : Space), v a * u a ^ 2) - ∫ (a : Space), fermi j * u a ^ 2) + ∑ i ∈ range 5, ∫ (a : Space), nZ i * (cut / 4 * (1 / ‖a - pt (nX i)‖ ^ 2 * u a ^ 2))) + …
    simp only [integral_const_mul] at B
    --> B : 0 ≤ (((0.4996 * ∫ (a : Space), gradSq u a) + ∫ (a : Space), v a * u a ^ 2) - fermi j * ∫ (a : Space), u a ^ 2) + ∑ x ∈ range 5, nZ x * (cut / 4 * ∫ (a : Space), 1 / ‖a - pt (nX x)‖ ^ 2 * u a ^ 2) + …
    have C : _ ≤ 0.0004 * ∫ x, gradSq u x := (sum_le_sum (s := range 5) fun a _ => mul_le_mul_of_nonneg_left (mul_le_mul_of_nonneg_left (hardy hu (pt (nX a))) (show 0 ≤ cut/4 by norm_num [cut])) (nZ_pos a)).trans_eq (by simp [sum_range_succ, nZ, cut]; /-> ⊢ 4 * (5e-5 / 4 * (4 * ∫ (x : Space), gradSq u x)) + 5e-5 / 4 * (4 * ∫ (x : Space), gradSq u x) + 5e-5 / 4 * (4 * ∫ (x : Space), gradSq u x) + 5e-5 / 4 * (4 * ∫ (x : Space), gradSq u x) + 5e-5 / 4 * (4 * ∫ (x : Space), gradSq u x) = 4e-4 * ∫ (x : Space), gradSq u x -/ ring)
    --> C : ∑ i ∈ range 5, nZ i * (cut / 4 * ∫ (x : Space), 1 / ‖x - pt (nX i)‖ ^ 2 * u x ^ 2) ≤ 4e-4 * ∫ (x : Space), gradSq u x
    simp only [form₁_self w hu.trial, T, f, sum_sigma, one_mul, h.adj]
    --> ⊢ fermi j * ∫ (y : Space), u y ^ 2 ≤ ((∫ (x : Space), gradSq u x) / 2 + ∫ (x : Space), v x * u x ^ 2) + ∑ x ∈ range 4, ∑ x_1 ∈ range (nrk (4 * j + x)), (∫ (x_2 : Space), par x (zf (4 * j + x) x_1) x_2 * u (rf ε x_2)) ^ 2
    linarith
  --> A : ∀ (s : ℕ), (↑(spinCount 7 4 s) * fermi j - ∑ a ∈ T, 1 * ∫ (y : Space), f a y ^ 2) * ∫ (x : Config 7), ψ x ^ 2 ≤ ∑ i with spin 4 i = s, ((∫ (x : Config 7), gradSqOf i ψ x) / 2 + ∫ (x : Config 7), v (x i) * ψ x ^ 2)
  have B := add_spins (A 0) (A 1)
  --> B : ((↑(spinCount 7 4 0) * fermi j - ∑ a ∈ T, 1 * ∫ (y : Space), f a y ^ 2) * ∫ (x : Config 7), ψ x ^ 2) + (↑(spinCount 7 4 1) * fermi j - ∑ a ∈ T, 1 * ∫ (y : Space), f a y ^ 2) * ∫ (x : Config 7), ψ x ^ 2 ≤ ∑ i, ((∫ (x : Config 7), gradSqOf i ψ x) / 2 + ∫ (x : Config 7), v (x i) * ψ x ^ 2)
  have C : ∑ a ∈ T, 1 * ∫ y, f a y^2 ≤ ∑ p ∈ range 4, ztr (4*j+p) := by
    simp only [T, sum_sigma, one_mul]
    --> ⊢ ∑ a ∈ range 4, ∑ s ∈ range (nrk (4 * j + a)), ∫ (y : Space), f ⟨a, s⟩ y ^ 2 ≤ ∑ p ∈ range 4, ztr (4 * j + p)
    exact sum_le_sum fun p hp => sum_le_sum fun a _ => ((h.sim fun x => par p (zf (4*j+p) a) x^2).1).trans_le (zf_norm M (by rw [mem_range] at hp; omega) p a)
  have wm := (regular_molecule 7 4 nuclei).weight
  --> wm : Weight (molecule 7 4 nuclei).potential
  have D : ∫ x, (∑ i, v (x i) * ψ x^2 + (nuclearRepulsion nuclei - eself j) * ψ x^2) ≤ ∫ x, ((molecule 7 4 nuclei).potential x * ψ x^2 + (∑ i, Vg (ε 1 * cg j) (x i)) * ψ x^2) := by
    refine integral_mono_ae (by fun_prop) (by fun_prop) (ae_distinct.mono fun x hx => ?_)
    --> x : Config 7;  hx : ∀ (i j : Fin 7), i ≠ j → x i ≠ x j  ⊢ (fun x => …) x ≤ (fun x => …) x
    have := ons P hj (fun i => rf ε (x i)) fun i k n => by rw [h.dist]; /-> i k : Fin 7;  n : i ≠ k  ⊢ 0 < ‖x i - x k‖ -/ exact norm_sub_pos_iff.2 (hx i k n)
    --> this : ∑ i, Vh j (rf ε (x i)) - eself j ≤ ∑ i, ∑ k < i, 1 / ‖rf ε (x i) - rf ε (x k)‖
    simp only [h.dist] at this
    --> this : ∑ i, Vh j (rf ε (x i)) - eself j ≤ ∑ x_1, ∑ x_2 < x_1, 1 / ‖x x_1 - x x_2‖
    simp only [← sum_mul, molecule, coulomb, nuc_sum, hv, sum_add_distrib, sum_sub_distrib]
    --> ⊢ (∑ x_1, Vh j (rf ε (x x_1)) + ∑ x_1, Vg (ε 1 * cg j) (x x_1) - ∑ x_1, ∑ a ∈ range 5, nZ a * (1 / ‖x x_1 - pt (nX a)‖)) * ψ x ^ 2 + … ≤ (∑ x_1, ∑ j < x_1, 1 / ‖x x_1 - x j‖ - ∑ x_1, ∑ a ∈ range 5, nZ a * (1 / ‖x x_1 - pt (nX a)‖) + nuclearRepulsion nuclei) * ψ x ^ 2 + (∑ x_1, Vg (ε 1 * cg j) (x x_1)) * ψ x ^ 2
    linear_combination ψ x^2 * this
  rw [integral_add (by fun_prop) (by fun_prop), integral_add (by fun_prop) (by fun_prop), integral_finsetSum _ (by intros; fun_prop), integral_const_mul] at D
  --> D : (∑ i, ∫ (a : Config 7), v (a i) * ψ a ^ 2) + (nuclearRepulsion nuclei - eself j) * ∫ (a : Config 7), ψ a ^ 2 ≤ (∫ (a : Fin 7 → Space), (molecule 7 4 nuclei).potential a * ψ a ^ 2) + ∫ (a : Fin 7 → Space), (∑ i, Vg (ε 1 * cg j) (a i)) * ψ a ^ 2
  rw [energy_eq wm hψ.trial, elow]
  --> ⊢ (nuclearRepulsion nuclei + (7 * fermi j - 2 * ∑ p ∈ range 4, ztr (4 * j + p) - eself j)) * ∫ (x : Config 7), ψ x ^ 2 ≤ (∑ i, (∫ (x : Config 7), gradSqOf i ψ x) / (2 * (molecule 7 4 nuclei).mass i) + ∫ (x : Fin 7 → Space), (molecule 7 4 nuclei).potential x * ψ x ^ 2) + …
  simp only [show ∀ i, (molecule 7 4 nuclei).mass i = 1 from fun _ => rfl, mul_one]
  --> ⊢ … ≤ (∑ x, (∫ (x_1 : Config 7), gradSqOf x ψ x_1) / 2 + …) + …
  rw [sum_add_distrib, show spinCount 7 4 0 = 4 from rfl, show spinCount 7 4 1 = 3 from rfl] at B
  --> B : ((↑4 * fermi j - …) * ∫ (x : Config 7), ψ x ^ 2) + (↑3 * fermi j - …) * ∫ (x : Config 7), ψ x ^ 2 ≤ ∑ x, (∫ (x_1 : Config 7), gradSqOf x ψ x_1) / 2 + ∑ x, ∫ (x_1 : Config 7), v (x_1 x) * ψ x_1 ^ 2
  push_cast at B
  --> B : ((4 * fermi j - …) * ∫ (x : Config 7), ψ x ^ 2) + (3 * fermi j - …) * ∫ (x : Config 7), ψ x ^ 2 ≤ …
  linear_combination B + D + 2 * (∫ x, ψ x^2) * C
end Cv
end
end

-- Module Cav
section
noncomputable section
namespace Cv
open QM Finset
variable {N : ℕ} {ψ f W Z : Config N → ℝ} {χ : Space → ℝ}
lemma int_self (h : Trial χ) (v) : ∫ q, χ q * pd v χ q = 0 := by
  have := by_parts h.tempered h v
  --> this : ∫ (x : Space), χ x * pd v χ x = -∫ (x : Space), pd v χ x * χ x
  simp only [mul_comm (pd v χ _)] at this; /-> this : ∫ (x : Space), χ x * pd v χ x = -∫ (x : Space), χ x * pd v χ x -/ linarith
def mom (c d : ℝ) (p r : Fin 3 → ℝ) (χ : Space → ℝ) : ℝ :=
  c * (∫ q, χ q^2) + d * (∫ q, q 1 * χ q^2) + ∑ k, (p k * (∫ q, pd (unit k) χ q^2) + r k * ∫ q, q k^2 * χ q^2)
lemma gauss_lim {a : ℝ} (ha : 0 < a) (c d p r) (H : ∀ χ, Test χ → 0 ≤ mom c d p r χ) : 0 ≤ c + ∑ k, (p k * a/2 + r k/(2*a)) := by
  obtain ⟨g, t, pos, D, df⟩ : ∃ g : Space → ℝ, Trial g ∧ (∀ q, 0 < g q) ∧ (∀ k q, pd (unit k) g q = -a * (q k * g q)) ∧ Differentiable ℝ g := by
    have d : Differentiable ℝ fun q : Space => ‖q - 0‖^2 := (differentiable_id.sub_const _).norm_sq ℝ
    refine ⟨fun q => Real.exp (-(a/2) * ‖q - 0‖^2), by fun_prop (disch := positivity), fun _ => Real.exp_pos _, fun k q => ?_, (d.const_mul _).exp⟩
    --> k : Fin 3;  q : Space
    --> ⊢ pd (unit k) (fun q => Real.exp (-(a / 2) * ‖q - 0‖ ^ 2)) q = -a * (q.ofLp k * (fun q => Real.exp (-(a / 2) * ‖q - 0‖ ^ 2)) q)
    rw [pd_exp (d.const_mul _ _), pd_const_mul, pd_norm_sq]; simp; /-> ⊢ Real.exp (-(a / 2 * ‖q‖ ^ 2)) * (a / 2 * (2 * q.ofLp k)) = a * (q.ofLp k * Real.exp (-(a / 2 * ‖q‖ ^ 2))) -/ ring
  obtain ⟨F, A⟩ := t.exists_approximates
  --> F : ℕ → Space → ℝ;  A : Approximates F g
  have L : 0 ≤ mom c d p r g := ge_of_tendsto' (((A.value.sq.integral.const_mul c).add ((A.value.sq.integral_mul (V := fun q => q 1) (by fun_prop)).const_mul d)).add
    (tendsto_finsetSum _ fun k _ => ((A.slope (unit k)).sq.integral.const_mul (p k)).add ((A.value.sq.integral_mul (V := fun q => q k^2) (by fun_prop)).const_mul (r k)))) fun n => H _ (A.test n)
  have n : 0 < ∫ q, g q^2 := integral_pos_of_integrable_nonneg_nonzero (x := 0) (df.continuous.pow 2) (by fun_prop) (fun _ => sq_nonneg _) (pow_pos (pos 0) 2).ne'
  have m1 : ∫ q, q 1 * g q^2 = 0 := by
    have : -a * ∫ q, q 1 * g q^2 = 0 := by
      rw [← int_self t (unit 1), ← integral_const_mul]; congr 1; ext q; rw [D]; /-> q : Space  ⊢ -a * (q.ofLp 1 * g q ^ 2) = g q * (-a * (q.ofLp 1 * g q)) -/ ring
    simpa [ha.ne'] using this
  have m2 (k) : ∫ q, q k^2 * g q^2 = (∫ q, g q^2)/(2*a) := by
    have := by_parts (f := fun q : Space => q k) (g := fun q => g q^2) (by fun_prop) (by fun_prop) (unit k)
    --> this : ∫ (x : Space), x.ofLp k * pd (unit k) (fun q => g q ^ 2) x = -∫ (x : Space), pd (unit k) (fun q => q.ofLp k) x * g x ^ 2
    have e (q : Space) : q k * pd (unit k) (fun q => g q^2) q = -2*a*(q k^2*g q^2) := by rw [pd_pow (df q), D]; simp; /-> ⊢ q.ofLp k * (2 * g q * (a * (q.ofLp k * g q))) = 2 * a * (q.ofLp k ^ 2 * g q ^ 2) -/ ring
    simp only [e, pd_coord, if_true, one_mul, integral_const_mul] at this
    --> this : -2 * a * ∫ (a : Space), a.ofLp k ^ 2 * g a ^ 2 = -∫ (q : Space), g q ^ 2
    rw [eq_div_iff (by positivity)]; /-> ⊢ (∫ (q : Space), q.ofLp k ^ 2 * g q ^ 2) * (2 * a) = ∫ (q : Space), g q ^ 2 -/ linarith
  simp only [mom, D, mul_pow, integral_const_mul, m1, m2] at L
  --> L : 0 ≤ (c * ∫ (q : Space), g q ^ 2) + d * 0 + ∑ x, (p x * ((-a) ^ 2 * ((∫ (q : Space), g q ^ 2) / (2 * a))) + r x * ((∫ (q : Space), g q ^ 2) / (2 * a)))
  refine nonneg_of_mul_nonneg_left (L.trans_eq ?_) n
  --> ⊢ (c * ∫ (q : Space), g q ^ 2) + d * 0 + ∑ x, (p x * ((-a) ^ 2 * ((∫ (q : Space), g q ^ 2) / (2 * a))) + r x * ((∫ (q : Space), g q ^ 2) / (2 * a))) = (c + ∑ k, (p k * a / 2 + r k / (2 * a))) * ∫ (q : Space), g q ^ 2
  simp only [Fin.sum_univ_three]; field_simp; /-> ⊢ ((c * ∫ (q : Space), g q ^ 2) + d * 0) * a * 2 + (∫ (q : Space), g q ^ 2) * (p 0 * a ^ 2 + r 0 + (a ^ 2 * p 1 + r 1) + (a ^ 2 * p 2 + r 2)) = (∫ (q : Space), g q ^ 2) * (c * a * 2 + (p 0 * a ^ 2 + r 0 + (a ^ 2 * p 1 + r 1) + (a ^ 2 * p 2 + r 2))) -/ ring
def HI (F : Config N × Space → ℝ) (v : ℝ) : Prop := Integrable F (volume.prod volume) ∧ ∫ p, F p ∂(volume.prod volume) = v
lemma HI.add {F G : Config N × Space → ℝ} {v w} (h : HI F v) (g : HI G w) : HI (fun p => F p + G p) (v+w) :=
  ⟨h.1.add g.1, by rw [integral_add h.1 g.1, h.2, g.2]⟩
lemma HI.congr {F G : Config N × Space → ℝ} {v w} (h : HI F v) (e : ∀ p, F p = G p) (e' : v = w) : HI G w := funext e ▸ e' ▸ h
lemma shear (hf : Continuous f) (A : Config N → ℝ) (B : Space → ℝ) (hA : Integrable A) (hB : Integrable B) :
    HI (fun p => A p.1 * B (p.2 - f p.1 • unit 1)) ((∫ x, A x) * ∫ q, B q) := by
  have m : MeasurePreserving (fun p : Config N × Space => (p.1, p.2 - f p.1 • unit 1)) (volume.prod volume) (volume.prod volume) :=
    (MeasurePreserving.id _).skew_product (g := fun x q => q - f x • unit 1) (Continuous.measurable (by unfold Function.uncurry; fun_prop)) (.of_forall fun x => map_sub_right_eq_self _ _)
  have i : Integrable (fun p : Config N × Space => A p.1 * B (p.2 - f p.1 • unit 1)) (volume.prod volume) := m.integrable_comp_of_integrable (hA.mul_prod hB)
  refine ⟨i, ?_⟩
  --> ⊢ ∫ (p : Config N × Space), … p ∂volume.prod volume = (∫ (x : Config N), A x) * ∫ (q : Space), B q
  rw [integral_prod _ i]; /-> ⊢ ∫ (x : Config N) (y : Space), A (x, y).1 * B ((x, y).2 - f (x, y).1 • unit 1) = … -/ simp only [integral_const_mul, integral_sub_right_eq_self B, integral_mul_const]
def sh (ψ f : Config N → ℝ) (χ : Space → ℝ) (q : Space) (x : Config N) : ℝ := ψ x * χ (q - f x • unit 1)
def kk (ψ : Config N → ℝ) (x : Config N) : ℝ := ∑ i, ∑ k, pd (unitOf i k) ψ x^2/2
lemma en_eq {up nu} : (molecule N up nu).energy ψ = ∫ x, (kk ψ x + (molecule N up nu).potential x * ψ x^2) := by
  simp [Particles.energy, kinetic_eq, kk, gradSqOf, molecule, sum_div]
@[fun_prop] lemma test_kk (h : Test ψ) : Test (kk ψ) := by unfold kk; /-> ⊢ Test fun x => ∑ i, ∑ k, pd (unitOf i k) ψ x ^ 2 / 2 -/ fun_prop
lemma cont_pd (hf : ContDiff ℝ (⊤:ℕ∞) f) (v) : Continuous (pd v f) := (hf.continuous_fderiv (by simp)).clm_apply continuous_const
lemma master (hψ : Test ψ) (hf : ContDiff ℝ (⊤:ℕ∞) f) (hχ : Test χ) (hW : Weight W) (hZ : Continuous Z) (κ : ℝ) :
    HI (fun p => kk (sh ψ f χ p.2) p.1 + (W p.1 + κ * (p.2 1 - f p.1 - Z p.1)^2) * sh ψ f χ p.2 p.1^2)
      (((∫ x, (kk ψ x + W x * ψ x^2)) + κ * ∫ x, Z x^2 * ψ x^2) * (∫ q, χ q^2) + (∫ x, kk f x * ψ x^2) * (∫ q, pd (unit 1) χ q^2)
        + κ * (∫ x, ψ x^2) * (∫ q, q 1^2 * χ q^2) - 2*κ * (∫ x, Z x * ψ x^2) * ∫ q, q 1 * χ q^2) := by
  have df := hf.differentiable (by simp)
  --> df : Differentiable ℝ f
  have c1 := cont_pd hf
  --> c1 : ∀ (v : Config N), Continuous (pd v f)
  have c2 := cont_pd hψ.smooth
  --> c2 : ∀ (v : Config N), Continuous (pd v ψ)
  have d (v q x) : pd v (sh ψ f χ q) x = pd v ψ x * χ (q - f x • unit 1) - ψ x * pd v f x * pd (unit 1) χ (q - f x • unit 1) := by
    have := hψ.differentiableAt.hasFDerivAt.mul (hχ.differentiableAt.hasFDerivAt.comp x (((df x).hasFDerivAt.smul_const (unit 1)).const_sub q))
    --> this : HasFDerivAt (ψ * χ ∘ fun x => q - f x • unit 1) (ψ x • fderiv ℝ χ (q - f x • unit 1) ∘SL (-(fderiv ℝ f x).smulRight (unit 1)) + (χ ∘ fun x => q - f x • unit 1) x • fderiv ℝ ψ x) x
    refine (pd_of_hasFDerivAt this).trans ?_
    --> ⊢ (ψ x • fderiv ℝ χ (q - f x • unit 1) ∘SL (-(fderiv ℝ f x).smulRight (unit 1)) + (χ ∘ fun x => q - f x • unit 1) x • fderiv ℝ ψ x) v = …
    simp [pd]; /-> ⊢ -(ψ x * ((fderiv ℝ f x) v * (fderiv ℝ χ (q - f x • unit 1)) (unit 1))) + χ (q - f x • unit 1) * (fderiv ℝ ψ x) v = (fderiv ℝ ψ x) v * χ (q - f x • unit 1) - ψ x * (fderiv ℝ f x) v * (fderiv ℝ χ (q - f x • unit 1)) (unit 1) -/ ring
  have s := shear hf.continuous
  --> s : ∀ (A : Config N → ℝ) (B : Space → ℝ), Integrable A volume → Integrable B volume → HI (fun p => A p.1 * B (p.2 - f p.1 • unit 1)) ((∫ (x : Config N), A x) * ∫ (q : Space), B q)
  have i {A : Config N → ℝ} (h : Continuous A) := (hψ.pow 2).integrable_mul h
  --> i : ∀ {A : Config N → ℝ}, Continuous A → Integrable (fun x => A x * ψ x ^ 2) volume
  refine ((((((s (fun x => kk ψ x + W x * ψ x^2) (fun q => χ q^2) (by fun_prop) (by fun_prop)).add
    (s (fun x => κ * (Z x^2 * ψ x^2)) (fun q => χ q^2) ((i (by fun_prop)).const_mul _) (by fun_prop))).add
    (s (fun x => kk f x * ψ x^2) (fun q => pd (unit 1) χ q^2) (i (by unfold kk; fun_prop)) (by fun_prop))).add
    (s (fun x => κ * ψ x^2) (fun q => q 1^2 * χ q^2) (by fun_prop) (by fun_prop))).add
    (s (fun x => -2*κ * (Z x * ψ x^2)) (fun q => q 1 * χ q^2) ((i hZ).const_mul _) (by fun_prop))).add
    (s (fun x => (∑ i, ∑ k, -(pd (unitOf i k) ψ x * pd (unitOf i k) f x)) * ψ x) (fun q => χ q * pd (unit 1) χ q) (hψ.integrable_mul (by fun_prop)) (by fun_prop))).congr (fun ⟨x, q⟩ => ?_) ?_
  --> x✝ : Config N × Space;  x : Config N;  q : Space  ⊢ (long)
  · have e : kk (sh ψ f χ q) x = kk ψ x * χ (q - f x • unit 1)^2 + kk f x * ψ x^2 * pd (unit 1) χ (q - f x • unit 1)^2 +
        (∑ i, ∑ k, -(pd (unitOf i k) ψ x * pd (unitOf i k) f x)) * ψ x * (χ (q - f x • unit 1) * pd (unit 1) χ (q - f x • unit 1)) := by
      simp only [kk, d, sum_mul, ← sum_add_distrib]
      --> ⊢ ∑ x_1, ∑ x_2, (pd (unitOf x_1 x_2) ψ x * χ (q - f x • unit 1) - ψ x * pd (unitOf x_1 x_2) f x * pd (unit 1) χ (q - f x • unit 1)) ^ 2 / 2 = ∑ x_1, ∑ x_2, (pd (unitOf x_1 x_2) ψ x ^ 2 / 2 * χ (q - f x • unit 1) ^ 2 + pd (unitOf x_1 x_2) f x ^ 2 / 2 * ψ x ^ 2 * … + -(pd (unitOf x_1 x_2) ψ x * pd (unitOf x_1 x_2) f x) * ψ x * …)
      exact sum_congr rfl fun _ _ => sum_congr rfl fun _ _ => by ring
    dsimp only; rw [e, sh, show (q - f x • unit 1) 1 = q 1 - f x by simp [unit]]; ring
  · simp only [int_self hχ.trial, integral_const_mul]; ring
def Sy (f : Config N → ℝ) : Prop := ∀ (σ : Equiv.Perm (Fin N)) x, f (x ∘ σ) = f x
lemma sh_pauli {up} (h : Pauli up ψ) (s : Sy f) (q) : Pauli up (sh ψ f χ q) := fun i j a b x => by simp [sh, h i j a b, s _ x]
lemma ims_sq {up} (hψ : Test ψ) (hP : Pauli up ψ) (hf : ContDiff ℝ (⊤:ℕ∞) f) (s : Sy f) (hW : Weight W) {κ a : ℝ} (ha : 0 < a)
    (H : ∀ t φ, Test φ → Pauli up φ → 0 ≤ ∫ x, (kk φ x + (W x + κ * (t - f x)^2) * φ x^2)) :
    0 ≤ (∫ x, (kk ψ x + W x * ψ x^2)) + a/2 * (∫ x, kk f x * ψ x^2) + κ/(2*a) * ∫ x, ψ x^2 := by
  refine (gauss_lim ha (∫ x, (kk ψ x + W x * ψ x^2)) 0 ![0, ∫ x, kk f x * ψ x^2, 0] ![0, κ * ∫ x, ψ x^2, 0] fun χ hχ => ?_).trans_eq (by simp [Fin.sum_univ_three]; /-> ⊢ … + ((∫ (x : Config N), kk f x * ψ x ^ 2) * a / 2 + (κ * ∫ (x : Config N), ψ x ^ 2) / (2 * a)) = ((∫ (x : Config N), kk ψ x + W x * ψ x ^ 2) + …) + … -/ ring)
  --> χ : Space → ℝ;  hχ : Test χ
  --> ⊢ 0 ≤ mom … 0 ![0, ∫ (x : Config N), kk f x * ψ x ^ 2, 0] ![0, κ * ∫ (x : Config N), ψ x ^ 2, 0] χ
  obtain ⟨i, e⟩ := master hψ hf hχ hW (continuous_const (y := 0)) κ
  --> i : Integrable (fun p => kk (sh ψ f χ p.2) p.1 + (W p.1 + κ * (p.2.ofLp 1 - f p.1 - 0) ^ 2) * sh ψ f χ p.2 p.1 ^ 2) (volume.prod volume)
  rw [integral_prod_symm _ i] at e
  simp only [sub_zero] at e
  refine ((integral_nonneg fun q => H (q 1) _ ?_ (sh_pauli hP s q)).trans_eq e).trans_eq (by simp [mom, Fin.sum_univ_three]; /-> ⊢ ((… * ∫ (q : Space), χ q ^ 2) + (∫ (x : Config N), kk f x * ψ x ^ 2) * ∫ (q : Space), pd (unit 1) χ q ^ 2) + (κ * ∫ (x : Config N), ψ x ^ 2) * ∫ (q : Space), q.ofLp 1 ^ 2 * χ q ^ 2 = ((∫ (x : Config N), kk ψ x + W x * ψ x ^ 2) * ∫ (q : Space), χ q ^ 2) + (((∫ (x : Config N), kk f x * ψ x ^ 2) * ∫ (q : Space), pd (unit 1) χ q ^ 2) + (κ * ∫ (x : Config N), ψ x ^ 2) * ∫ (q : Space), q.ofLp 1 ^ 2 * χ q ^ 2) -/ ring)
  --> q : Space  ⊢ Test (sh ψ f χ q)
  exact hψ.mul_smooth (hχ.smooth.comp (by fun_prop))
def mol : Particles 7 := molecule 7 4 nuclei
def cav : Particles 8 := mol.inCavity 0.17 ![0, 0.0079, 0]
lemma rmol : Regular mol := regular_molecule ..
def ini : Config 8 →L[ℝ] Config 7 := .pi fun i => .proj i.castSucc
def XX (x : Config 7) : ℝ := ∑ i, x i 1
lemma cav_pot (x : Config 8) : cav.potential x = mol.potential (ini x) + (0.17^2 * (x 7 0^2 + x 7 2^2) + (0.17 * x 7 1 - 0.0079 * XX (ini x))^2 - 0.51)/2 := by
  refine congrArg (mol.potential (ini x) + ·) ?_
  --> ⊢ ∑ k, ((0.17 * (x (Fin.last 7)).ofLp k - ![0, 79e-4, 0] k * ∑ i, (x i.castSucc).ofLp k) ^ 2 - 0.17) / 2 = …
  rw [Fin.sum_univ_three]; simp [XX, ini]; /-> ⊢ ((0.17 * (x 7).ofLp 0) ^ 2 - 0.17) / 2 + ((0.17 * (x 7).ofLp 1 - 79e-4 * ∑ x_1, (x x_1.castSucc).ofLp 1) ^ 2 - 0.17) / 2 + ((0.17 * (x 7).ofLp 2) ^ 2 - 0.17) / 2 = (… + (0.17 * (x 7).ofLp 1 - 79e-4 * ∑ i, (x i.castSucc).ofLp 1) ^ 2 - 0.51) / 2 -/ ring
@[fun_prop] lemma temp_XX : Tempered XX := by unfold XX; /-> ⊢ Tempered fun x => ∑ i, (x i).ofLp 1 -/ fun_prop
@[fun_prop] lemma smooth_XX : ContDiff ℝ (⊤:ℕ∞) XX := by unfold XX; /-> ⊢ ContDiff ℝ ↑⊤ fun x => ∑ i, (x i).ofLp 1 -/ fun_prop
lemma wini : Weight fun x => mol.potential (ini x) := by
  simp only [mol, molecule, coulomb, nuclei, List.map, List.sum_cons, List.sum_nil, ini, ContinuousLinearMap.pi_apply, ContinuousLinearMap.proj_apply]; fun_prop
lemma cav_w : Weight cav.potential := by
  rw [funext cav_pot]; refine wini.add ?_
  --> ⊢ Weight fun x => (0.17 ^ 2 * ((x 7).ofLp 0 ^ 2 + (x 7).ofLp 2 ^ 2) + (0.17 * (x 7).ofLp 1 - 79e-4 * XX (ini x)) ^ 2 - 0.51) / 2
  simp only [XX, ini, ContinuousLinearMap.pi_apply, ContinuousLinearMap.proj_apply]; /-> ⊢ Weight fun x => (… + (0.17 * (x 7).ofLp 1 - 79e-4 * ∑ i, (x i.castSucc).ofLp 1) ^ 2 - 0.51) / 2 -/ fun_prop
lemma cav_kin (Ψ : Config 8 → ℝ) (x) : kinetic cav.mass Ψ x = (∑ i : Fin 7, gradSqOf i.castSucc Ψ x/2) + gradSqOf 7 Ψ x/2 := by
  rw [kinetic_eq, Fin.sum_univ_castSucc]
  --> ⊢ ∑ i, gradSqOf i.castSucc Ψ x / (2 * cav.mass i.castSucc) + gradSqOf (Fin.last 7) Ψ x / (2 * cav.mass (Fin.last 7)) = …
  simp only [cav, Particles.inCavity, Fin.snoc_castSucc, Fin.snoc_last, mol, molecule, mul_one]; /-> ⊢ ∑ x_1, gradSqOf x_1.castSucc Ψ x / 2 + gradSqOf (Fin.last 7) Ψ x / 2 = … -/ rfl
lemma cav_low : AtLeast cav mol.groundEnergy := by
  intro Ψ t P
  --> Ψ : (Fin 8 → Space) → ℝ;  t : Test Ψ;  P : cav.Allowed Ψ
  --> ⊢ mol.groundEnergy * ∫ (x : Fin 8 → Space), Ψ x ^ 2 ≤ cav.energy Ψ
  have he := Fin.castSucc_injective 7
  --> he : Function.Injective Fin.castSucc
  let s := Slice.several _ he
  have w := wini
  --> w : Weight fun x => mol.potential (ini x)
  have ep (x y) : s.put x y = Fin.snoc (α := fun _ => Space) y (x 7) := by
    ext1 i; /-> i : Fin (7 + 1)  ⊢ s.put x y i = Fin.snoc y (x 7) i -/ fin_cases i <;> simp [s, Slice.put, Slice.several, Slice.one, Fin.sum_univ_seven, Fin.snoc, Fin.castLT]
  have A := ((s.lifts_sq t.rapid).const_mul mol.groundEnergy).le
    ((Slice.Lifts.sum univ fun a _ => (lifts_gradSqOf t he a (w := fun _ => 1) (by fun_prop)).div_const 2).add (s.lifts_mean t.rapid rmol.weight)) fun x => by
      --> x : Config (7 + 1)
      --> ⊢ mol.groundEnergy * ∫ (y : Config 7), (fun y => Ψ (s.put x y)) y ^ 2 ≤ ∑ a, (∫ (y : Config 7), 1 * gradSqOf a (fun y => Ψ (s.put x y)) y) / 2 + ∫ (y : Config 7), mol.potential y * (fun y => Ψ (s.put x y)) y ^ 2
      have := rmol.le_groundEnergy_iff.1 le_rfl _ (s.test t x) (by simp only [ep]; /-> ⊢ mol.Allowed fun y => Ψ (Fin.snoc y (x 7)) -/ exact P _)
      --> this : mol.groundEnergy * ∫ (x_1 : Fin 7 → Space), Ψ (s.put x x_1) ^ 2 ≤ mol.energy fun y => Ψ (s.put x y)
      rw [energy_eq rmol.weight (s.test t x).trial] at this
      --> this : … ≤ ∑ i, (∫ (x_1 : Config 7), gradSqOf i (fun y => Ψ (s.put x y)) x_1) / (2 * mol.mass i) + ∫ (x_1 : Fin 7 → Space), mol.potential x_1 * Ψ (s.put x x_1) ^ 2
      simpa [mol, molecule] using this
  --> A : mol.groundEnergy * ∫ (x : Config (7 + 1)), Ψ x ^ 2 ≤ ∑ a, (∫ (x : Config 8), 1 * gradSqOf a.castSucc Ψ x) / 2 + ∫ (x : Config (7 + 1)), mol.potential (s.get x) * Ψ x ^ 2
  have B (k : Fin 3) (l : ℝ) : 0 ≤ ∫ x, (pd (unitOf 7 k) Ψ x^2 + ((0.17 * x 7 k - l * ∑ i : Fin 7, x i.castSucc k)^2 - 0.17) * Ψ x^2) := by
    obtain ⟨g, hg⟩ : ∃ g : Config 8 → ℝ, g = fun x => 0.17 * x 7 k - l * ∑ i : Fin 7, x i.castSucc k := ⟨_, rfl⟩
    have tg : Tempered g := by rw [hg]; /-> ⊢ Tempered fun x => 0.17 * (x 7).ofLp k - l * ∑ i, (x i.castSucc).ofLp k -/ fun_prop
    have d (x) : pd (unitOf 7 k) g x = 0.17 := by
      rw [hg, pd_sub (by fun_prop) (by fun_prop), pd_const_mul, pd_const_mul, pd_sum _ (by intros; /-> i✝ : Fin 7;  a✝ : i✝ ∈ univ  ⊢ DifferentiableAt ℝ (fun x => (x i✝.castSucc).ofLp k) x -/ fun_prop)]
      --> ⊢ 0.17 * pd (unitOf 7 k) (fun x => (x 7).ofLp k) x - l * ∑ i, pd (unitOf 7 k) (fun x => (x i.castSucc).ofLp k) x = 0.17
      simp [pd_coordOf, Fin.sum_univ_seven, -sum_boole]
    have b := by_parts tg (t.pow 2).trial (unitOf 7 k)
    --> b : ∫ (x : Config 8), g x * pd (unitOf 7 k) (fun x => Ψ x ^ 2) x = -∫ (x : Config 8), pd (unitOf 7 k) g x * Ψ x ^ 2
    simp only [d, pd_pow t.differentiableAt] at b
    --> b : ∫ (x : Config 8), g x * (↑2 * Ψ x ^ (2 - 1) * pd (unitOf 7 k) Ψ x) = -∫ (x : Config 8), 0.17 * Ψ x ^ 2
    rw [eq_neg_iff_add_eq_zero, ← integral_add (by fun_prop) (by fun_prop), ← neg_eq_zero, ← integral_neg] at b
    --> b : ∫ (a : Config 8), -(g a * (↑2 * Ψ a ^ (2 - 1) * pd (unitOf 7 k) Ψ a) + 0.17 * Ψ a ^ 2) = 0
    refine b.ge.trans (integral_mono (by fun_prop) (by fun_prop) fun x => ?_)
    --> x : Config 8  ⊢ -(g x * (↑2 * Ψ x ^ (2 - 1) * pd (unitOf 7 k) Ψ x) + 0.17 * Ψ x ^ 2) ≤ …
    have := sq_nonneg (pd (unitOf 7 k) Ψ x + g x * Ψ x)
    --> this : 0 ≤ (pd (unitOf 7 k) Ψ x + g x * Ψ x) ^ 2
    subst hg; norm_num at this ⊢; linarith
  have C := mul_nonneg (show (0:ℝ) ≤ 1/2 by norm_num) (sum_nonneg (s := univ) fun k _ => B k (![0, 0.0079, 0] k))
  --> C : 0 ≤ 1 / 2 * ∑ i, ∫ (x : Config 8), pd (unitOf 7 i) Ψ x ^ 2 + ((0.17 * (x 7).ofLp i - ![0, 79e-4, 0] i * ∑ i_1, (x i_1.castSucc).ofLp i) ^ 2 - 0.17) * Ψ x ^ 2
  refine (le_add_of_le_of_nonneg A C).trans_eq ?_
  --> ⊢ (∑ a, (∫ (x : Config 8), 1 * gradSqOf a.castSucc Ψ x) / 2 + ∫ (x : Config (7 + 1)), mol.potential (s.get x) * Ψ x ^ 2) + 1 / 2 * ∑ i, ∫ (x : Config 8), pd (unitOf 7 i) Ψ x ^ 2 + ((0.17 * (x 7).ofLp i - ![0, 79e-4, 0] i * ∑ i_1, (x i_1.castSucc).ofLp i) ^ 2 - 0.17) * Ψ x ^ 2 = cav.energy Ψ
  simp only [show s.get = ini from rfl, one_mul, ← integral_div]
  --> ⊢ ((∑ x, ∫ (a : Config 8), gradSqOf x.castSucc Ψ a / 2) + ∫ (x : Config (7 + 1)), mol.potential (ini x) * Ψ x ^ 2) + 1 / 2 * ∑ x, ∫ (x_1 : Config 8), pd (unitOf 7 x) Ψ x_1 ^ 2 + ((0.17 * (x_1 7).ofLp x - ![0, 79e-4, 0] x * ∑ x_2, (x_1 x_2.castSucc).ofLp x) ^ 2 - 0.17) * Ψ x_1 ^ 2 = cav.energy Ψ
  rw [← integral_finsetSum _ (by intros; fun_prop), ← integral_finsetSum _ (by intros; fun_prop), ← integral_const_mul]
  --> ⊢ ((∫ (a : Config 8), ∑ i, gradSqOf i.castSucc Ψ a / 2) + …) + ∫ (a : Config 8), 1 / 2 * ∑ i, (pd (unitOf 7 i) Ψ a ^ 2 + ((0.17 * (a 7).ofLp i - ![0, 79e-4, 0] i * ∑ x, (a x.castSucc).ofLp i) ^ 2 - 0.17) * Ψ a ^ 2) = cav.energy Ψ
  have i : Integrable fun x => mol.potential (ini x) * Ψ x^2 := by
    have (V : Config 8 → ℝ) (h : Weight V) : Integrable fun x => V x * Ψ x^2 := by fun_prop
    exact this _ w
  rw [← integral_add (by fun_prop) i, ← integral_add (by exact Integrable.add (by fun_prop) i) (by fun_prop)]
  --> ⊢ ∫ (a : Config 8), ∑ i, gradSqOf i.castSucc Ψ a / 2 + mol.potential (ini a) * Ψ a ^ 2 + … = cav.energy Ψ
  refine integral_congr_ae (.of_forall fun x => ?_)
  --> x : Config 8  ⊢ (fun a => …) x = (fun x => kinetic cav.mass Ψ x + cav.potential x * Ψ x ^ 2) x
  simp only [cav_kin, cav_pot, gradSqOf, Fin.sum_univ_three]; simp [XX, ini]; ring
lemma rcav : Regular cav := by
  refine ⟨cav_w, ⟨⟨⟨Test.zero, fun q i j _ _ x => by simp⟩, fun t f g a b => ⟨(a.1.const_mul t).add b.1, fun q i j h1 h2 x => ?_⟩⟩, ?_⟩, _, cav_low⟩
  --> t : ℝ;  f g : Config 8 → ℝ;  a : Test f ∧ cav.Allowed f;  b : Test g ∧ cav.Allowed g;  q : Space
  --> i j : Fin 7;  h1 : i ≠ j;  h2 : ↑i < 4 ↔ ↑j < 4;  x : Fin 7 → Space
  --> ⊢ (fun x => (t • f + g) (Fin.snoc x q)) (x ∘ ⇑(Equiv.swap i j)) = -(fun x => (t • f + g) (Fin.snoc x q)) x
  · have A := a.2 q i j h1 h2 x; have B := b.2 q i j h1 h2 x
    --> A : (fun x => f (Fin.snoc x q)) (x ∘ ⇑(Equiv.swap i j)) = -(fun x => f (Fin.snoc x q)) x
    --> B : (fun x => g (Fin.snoc x q)) (x ∘ ⇑(Equiv.swap i j)) = -(fun x => g (Fin.snoc x q)) x
    simp only [Pi.add_apply, Pi.smul_apply, smul_eq_mul] at A B ⊢; rw [A, B]; /-> A : f (Fin.snoc (x ∘ ⇑(Equiv.swap i j)) q) = -f (Fin.snoc x q);  B : g (Fin.snoc (x ∘ ⇑(Equiv.swap i j)) q) = -g (Fin.snoc x q)  ⊢ t * -f (Fin.snoc x q) + -g (Fin.snoc x q) = -(t * f (Fin.snoc x q) + g (Fin.snoc x q)) -/ ring
  --> ⊢ ∃ ψ, Test ψ ∧ cav.Allowed ψ ∧ 0 < ∫ (x : Config 8), ψ x ^ 2
  · obtain ⟨Ψ, t, P, n⟩ := (sector_pauli (N := 8) 4).nonzero
    --> Ψ : Config 8 → ℝ;  t : Test Ψ;  P : Pauli 4 Ψ;  n : 0 < ∫ (x : Config 8), Ψ x ^ 2
    refine ⟨Ψ, t, fun q i j h1 h2 x => ?_, n⟩
    --> q : Space;  i j : Fin 7;  h1 : i ≠ j;  h2 : ↑i < 4 ↔ ↑j < 4;  x : Fin 7 → Space
    --> ⊢ (fun x => Ψ (Fin.snoc x q)) (x ∘ ⇑(Equiv.swap i j)) = -(fun x => Ψ (Fin.snoc x q)) x
    refine Eq.trans (congrArg Ψ ?_) (P i.castSucc j.castSucc (by simpa) h2 _)
    --> ⊢ Fin.snoc (x ∘ ⇑(Equiv.swap i j)) q = Fin.snoc x q ∘ ⇑(Equiv.swap i.castSucc j.castSucc)
    ext1 l; induction l using Fin.lastCases with
    --> ⊢ Fin.snoc (x ∘ ⇑(Equiv.swap i j)) q (Fin.last 7) = (Fin.snoc x q ∘ ⇑(Equiv.swap i.castSucc j.castSucc)) (Fin.last 7)
    | last => simp only [Function.comp, Equiv.swap_apply_of_ne_of_ne (Fin.castSucc_lt_last i).ne' (Fin.castSucc_lt_last j).ne', Fin.snoc_last]
    --> l : Fin 7
    --> ⊢ Fin.snoc (x ∘ ⇑(Equiv.swap i j)) q l.castSucc = (Fin.snoc x q ∘ ⇑(Equiv.swap i.castSucc j.castSucc)) l.castSucc
    | cast l => simp only [Function.comp, (Fin.castSucc_injective 7).swap_apply, Fin.snoc_castSucc]
set_option maxHeartbeats 400000 in
lemma cav_up {ψ f Z : Config 7 → ℝ} (hψ : Test ψ) (hP : Pauli 4 ψ) (n : ∫ x, ψ x^2 = 1) (hf : ContDiff ℝ (⊤:ℕ∞) f) (s : Sy f) (hZ : Continuous Z)
    (e : ∀ x, Z x = 0.0079/0.17 * XX x - f x) :
    cav.groundEnergy ≤ mol.energy ψ + 0.17^2/2 * (∫ x, Z x^2 * ψ x^2) + 0.085 * ∫ x, kk f x * ψ x^2 := by
  rw [← sub_nonneg]
  --> ⊢ 0 ≤ (… + …) - cav.groundEnergy
  refine (gauss_lim (a := 0.17) (by norm_num) (mol.energy ψ + 0.17^2/2 * (∫ x, Z x^2 * ψ x^2) - 0.255 - cav.groundEnergy) (-0.17^2 * ∫ x, Z x * ψ x^2)
    ![1/2, 1/2 + ∫ x, kk f x * ψ x^2, 1/2] (fun _ => 0.17^2/2) fun χ hχ => ?_).trans_eq (by simp only [Fin.sum_univ_three]; simp; /-> ⊢ … - 0.255 - cav.groundEnergy + (2⁻¹ * 0.17 / 2 + 0.17 ^ 2 / 2 / (2 * 0.17) + ((2⁻¹ + ∫ (x : Config 7), kk f x * ψ x ^ 2) * 0.17 / 2 + 0.17 ^ 2 / 2 / (2 * 0.17)) + (2⁻¹ * 0.17 / 2 + 0.17 ^ 2 / 2 / (2 * 0.17))) = ((mol.energy ψ + 0.17 ^ 2 / 2 * ∫ (x : Config 7), Z x ^ 2 * ψ x ^ 2) + …) - cav.groundEnergy -/ ring)
  --> χ : Space → ℝ;  hχ : Test χ
  --> ⊢ 0 ≤ mom (… - 0.255 - cav.groundEnergy) (-0.17 ^ 2 * ∫ (x : Config 7), Z x * ψ x ^ 2) ![1 / 2, 1 / 2 + ∫ (x : Config 7), kk f x * ψ x ^ 2, 1 / 2] (fun x => 0.17 ^ 2 / 2) χ
  let Ψ (x : Config 8) := sh ψ f χ (x 7) (ini x)
  have cf := hf.continuous
  --> cf : Continuous f
  have t : Test Ψ := by
    refine ⟨(hψ.smooth.comp ini.contDiff).mul (hχ.smooth.comp (by fun_prop)), ?_⟩
    --> ⊢ HasCompactSupport Ψ
    refine HasCompactSupport.intro ((IsCompact.prod hψ.compact hχ.compact).image (f := fun p => (Fin.snoc (α := fun _ => Space) p.1 (p.2 + f p.1 • unit 1) : Config 8)) (by fun_prop)) fun x hx => ?_
    --> x : Config 8;  hx : x ∉ (fun p => Fin.snoc p.1 (p.2 + f p.1 • unit 1)) '' tsupport ψ ×ˢ tsupport χ
    --> ⊢ Ψ x = 0
    by_contra h
    --> h : ¬Ψ x = 0  ⊢ False
    exact hx ⟨(ini x, x 7 - f (ini x) • unit 1), ⟨subset_tsupport _ (left_ne_zero_of_mul h), subset_tsupport _ (right_ne_zero_of_mul h)⟩, by simp only [sub_add_cancel]; /-> ⊢ Fin.snoc (ini x) (x 7) = x -/ exact Fin.snoc_init_self x⟩
  have e1 (y : Config 7) (q) : ini (Fin.snoc (α := fun _ => Space) y q) = y := Fin.init_snoc (α := fun _ => Space) ..
  have e2 (y : Config 7) (q) : Fin.snoc (α := fun _ => Space) y q 7 = q := rfl
  have L := rcav.le_groundEnergy_iff.1 le_rfl Ψ t fun q => by simp only [Ψ, e1, e2]; /-> q : Space  ⊢ mol.Allowed fun x => sh ψ f χ q x -/ exact sh_pauli hP s q
  --> L : cav.groundEnergy * ∫ (x : Fin 8 → Space), Ψ x ^ 2 ≤ cav.energy Ψ
  have w := cav_w
  --> w : Weight cav.potential
  have i1 (S : Particles 8) (w : Weight S.potential) (Φ) (t : Test Φ) : Integrable fun x => kinetic S.mass Φ x + S.potential x * Φ x^2 := by fun_prop
  have i2 := (t.pow 2).integrable.const_mul cav.groundEnergy
  --> i2 : Integrable (fun x => cav.groundEnergy * Ψ x ^ 2) volume
  rw [← sub_nonneg, Particles.energy, ← integral_const_mul, ← integral_sub (i1 cav w Ψ t) i2] at L
  --> L : 0 ≤ ∫ (a : Fin 8 → Space), kinetic cav.mass Ψ a + cav.potential a * Ψ a ^ 2 - cav.groundEnergy * Ψ a ^ 2
  replace L := L.trans_eq (integral_insertNth (n := 7) ((i1 cav w Ψ t).sub i2) (Fin.last 7))
  --> L : 0 ≤ ∫ (z : Config 7) (y : Space), ((fun x => kinetic cav.mass Ψ x + cav.potential x * Ψ x ^ 2) - fun x => cav.groundEnergy * Ψ x ^ 2) ((Fin.last 7).insertNth y z)
  obtain ⟨i, M⟩ := (master hψ hf hχ rmol.weight hZ (0.17^2/2)).add (shear cf (fun x => ψ x^2)
    (fun q => gradSq χ q/2 + 0.17^2/2 * (q 0^2 * χ q^2 + q 2^2 * χ q^2) - (0.255 + cav.groundEnergy) * χ q^2) (by fun_prop) (by fun_prop))
  rw [integral_prod _ i] at M
  have k1 (i : Fin 7) (k x) : pd (unitOf i.castSucc k) Ψ x = pd (unitOf i k) (sh ψ f χ (x 7)) (ini x) := by
    have T : Test (sh ψ f χ (x 7)) := hψ.mul_smooth (hχ.smooth.comp (by fun_prop))
    have a : ini (unitOf i.castSucc k) = unitOf i k := by ext1 j; /-> j : Fin 7  ⊢ ini (unitOf i.castSucc k) j = unitOf i k j -/ simp [ini, unitOf, Pi.single_apply]
    have b : unitOf i.castSucc k 7 = 0 := Pi.single_eq_of_ne (Fin.castSucc_lt_last i).ne' _
    rw [pd, pd, ← t.differentiableAt.lineDeriv_eq_fderiv, ← T.differentiableAt.lineDeriv_eq_fderiv]
    --> ⊢ lineDeriv ℝ Ψ x (unitOf i.castSucc k) = lineDeriv ℝ (sh ψ f χ (x 7)) (ini x) (unitOf i k)
    simp [lineDeriv, Ψ, a, b]
  have k2 (k x) : pd (unitOf 7 k) Ψ x = ψ (ini x) * pd (unit k) χ (x 7 - f (ini x) • unit 1) := by
    have a : ini (unitOf 7 k) = 0 := by ext1 j; /-> j : Fin 7  ⊢ ini (unitOf 7 k) j = 0 j -/ exact Pi.single_eq_of_ne (M := fun _ => Space) (Fin.castSucc_lt_last j).ne _
    have b : unitOf (7 : Fin 8) k 7 = unit k := by simp [unitOf]
    rw [pd, pd, ← t.differentiableAt.lineDeriv_eq_fderiv, ← hχ.differentiableAt.lineDeriv_eq_fderiv]
    --> ⊢ lineDeriv ℝ Ψ x (unitOf 7 k) = ψ (ini x) * lineDeriv ℝ χ (x 7 - f (ini x) • unit 1) (unit k)
    simp [lineDeriv, Ψ, a, b, sh, add_sub_right_comm]
  refine L.trans_eq (Eq.trans ?_ (M.trans ?_))
  · congr 1; ext x; congr 1; ext q
    --> x : Config 7;  q : Space  ⊢ (long)
    simp only [Pi.sub_apply, Fin.insertNth_last', cav_kin, cav_pot, gradSqOf, k1, k2, kk, ← sum_div]
    simp only [Ψ, e1, e2, sh, e, gradSq, Fin.sum_univ_three]
    rw [show (q - f x • unit 1) 0 = q 0 by simp [unit], show (q - f x • unit 1) 2 = q 2 by simp [unit]]; ring
  · rw [← show mol.energy ψ = ∫ x, (kk ψ x + mol.potential x * ψ x^2) from en_eq]
    simp (disch := fun_prop) only [mom, n, gradSq, Fin.sum_univ_three, integral_add, integral_sub, integral_const_mul, integral_div]
    simp; ring
end Cv
end
end

-- Module Last
def Last.Facts : Prop :=
  (((0 : ℝ) < Numerics.«mult») ∧ (((0 : ℝ) < Numerics.«wid») ∧ (((0 : ℕ) < (Numerics.«nj»)) ∧ (((Numerics.«tt» (0 : ℕ)) ≤ (Numerics.«rad» (0 : ℕ))) ∧ (((7 : ℝ) * (∑ «b» ∈ Finset.range (7 : ℕ), ((|(Numerics.«gc» «b»)|) / ((2 : ℝ) * (Real.sqrt (Numerics.«ga» «b» (1 : ℕ))))))) ≤ (Numerics.«tt» ((Numerics.«nj») - (1 : ℕ)))))))) ∧
  (∀ «j» : ℕ, «j» < (Numerics.«nj») → (((Numerics.«cbase») - (((2 : ℝ) * Numerics.«mult») * (((Numerics.«tt» «j») ^ (2 : ℕ)) - ((Numerics.«rad» «j») ^ (2 : ℕ))))) ≤ (Numerics.«elow» «j»))) ∧
  (∀ «j» : ℕ, «j» < ((Numerics.«nj») - (1 : ℕ)) → (((Numerics.«tt» («j» + (1 : ℕ))) - (Numerics.«tt» «j»)) ≤ ((Numerics.«rad» «j») + (Numerics.«rad» («j» + (1 : ℕ)))))) ∧
  True
section
noncomputable section
namespace Cv
open QM Finset Numerics
def GG (x : Config 7) : ℝ := ∑ i, gg (x i)
def D1 (x : Config 7) : ℝ := ∑ i, gD 1 (x i)
def D2 (x : Config 7) : ℝ := ∑ i, ∑ k : Fin 3, gD k (x i)^2
lemma interp {A g n a b r s t : ℝ} (hn : 0 ≤ n) (h1 : a ≤ t) (h2 : t ≤ b) (h : b - a ≤ r + s)
    (ha : r^2*n ≤ A - 2*a*g + a^2*n) (hb : s^2*n ≤ A - 2*b*g + b^2*n) : 0 ≤ A - 2*t*g + t^2*n := by
  rcases h1.eq_or_lt with rfl | h1
  --> h1 : a ≤ a;  h2 : a ≤ b  ⊢ 0 ≤ A - 2 * a * g + a ^ 2 * n
  · exact le_trans (by positivity) ha
  --> h1 : a < t
  obtain ⟨p, hp, rfl⟩ := exists_pos_add_of_lt' h1
  --> p : ℝ;  hp : 0 < p;  h1✝ : a ≤ a + p;  h2 : a + p ≤ b;  h1 : a < a + p
  --> ⊢ 0 ≤ A - 2 * (a + p) * g + (a + p) ^ 2 * n
  obtain ⟨q, hq, rfl⟩ := exists_nonneg_add_of_le h2
  --> q : ℝ;  hq : 0 ≤ q;  h : a + p + q - a ≤ r + s
  --> hb : s ^ 2 * n ≤ A - 2 * (a + p + q) * g + (a + p + q) ^ 2 * n;  h2 : a + p ≤ a + p + q
  have : (p+q)^2 ≤ (r+s)^2 := pow_le_pow_left₀ (by positivity) (by linarith) 2
  refine nonneg_of_mul_nonneg_left (b := (p+q)^2) ?_ (by positivity)
  --> ⊢ 0 ≤ (A - 2 * (a + p) * g + (a + p) ^ 2 * n) * (p + q) ^ 2
  linear_combination (p+q)*q*ha + (p+q)*p*hb + p*q*n*this + n*sq_nonneg (q*r-p*s)
lemma chain (L : Last.Facts) {A g n : ℝ} (hn : 0 ≤ n) (hg : g ≤ tt (nj-1) * n)
    (H : ∀ j < nj, rad j^2*n ≤ A - 2*tt j*g + tt j^2*n) (H0 : rad 0^2*n ≤ A - 2*tt 0*(-g) + tt 0^2*n) {t} (ht : 0 ≤ t) : 0 ≤ A - 2*t*g + t^2*n := by
  obtain ⟨-, -, n0, r0, -⟩ := L.1
  --> n0 : 0 < nj;  r0 : tt 0 ≤ rad 0
  have B (j) (hj : j < nj) (h : t ≤ tt j) : 0 ≤ A - 2*t*g + t^2*n := by
    induction j with
    --> hj : 0 < nj;  h : t ≤ tt 0
    | zero => exact interp (a := -tt 0) (r := rad 0) hn (by linarith) h (by linarith) (by linarith) (H 0 hj)
    | succ j ih =>
      --> ih : j < nj → t ≤ tt j → 0 ≤ A - 2 * t * g + t ^ 2 * n;  hj : j + 1 < nj;  h : t ≤ tt (j + 1)
      rcases le_total t (tt j) with c | c
      --> c : t ≤ tt j
      exacts [ih (by omega) c, interp hn c h (L.2.2.1 j (by omega)) (H j (by omega)) (H _ hj)]
  rcases le_total t (tt (nj-1)) with c | c
  --> c : t ≤ tt (nj - 1)
  · exact B _ (by omega) c
  --> c : tt (nj - 1) ≤ t
  obtain ⟨q, hq, rfl⟩ := exists_nonneg_add_of_le c
  --> q : ℝ;  hq : 0 ≤ q;  ht : 0 ≤ tt (nj - 1) + q
  --> B : ∀ j < nj, tt (nj - 1) + q ≤ tt j → 0 ≤ A - 2 * (tt (nj - 1) + q) * g + (tt (nj - 1) + q) ^ 2 * n
  --> c : tt (nj - 1) ≤ tt (nj - 1) + q  ⊢ 0 ≤ A - 2 * (tt (nj - 1) + q) * g + (tt (nj - 1) + q) ^ 2 * n
  linear_combination H (nj-1) (by omega) + 2*q*hg + (q^2 + rad (nj-1)^2)*hn
theorem final (P : Pot.Facts) (M : Mesh.Facts) (F : Cert.Facts) (U : HF.Facts) (L : Last.Facts) : quantity ≤ upper := by
  obtain ⟨m0, w0, n0, -, gm⟩ := L.1
  --> m0 : 0 < mult;  w0 : 0 < wid;  n0 : 0 < nj
  --> gm : 7 * ∑ b ∈ range 7, |gc b| / (2 * √(ga b 1)) ≤ tt (nj - 1)
  have t0 := temp_gg P
  --> t0 : Tempered gg
  have t1 := temp_gD P
  --> t1 : ∀ (k : ℕ), Tempered (gD k)
  have s0 := smooth_gg P
  --> s0 : ContDiff ℝ (↑⊤) gg
  have tG : Tempered GG := by unfold GG; /-> ⊢ Tempered fun x => ∑ i, gg (x i) -/ fun_prop
  have sG : ContDiff ℝ (⊤:ℕ∞) GG := by unfold GG; /-> ⊢ ContDiff ℝ ↑⊤ fun x => ∑ i, gg (x i) -/ fun_prop
  have tD : Tempered D1 := by unfold D1; /-> ⊢ Tempered fun x => ∑ i, gD 1 (x i) -/ fun_prop
  have tE : Tempered D2 := by unfold D2; /-> ⊢ Tempered fun x => ∑ i, ∑ k, gD (↑k) (x i) ^ 2 -/ fun_prop
  have wm := rmol.weight
  --> wm : Weight mol.potential
  have yG : Sy GG := fun σ x => Equiv.sum_comp σ fun i => gg (x i)
  have yX : Sy XX := fun σ x => Equiv.sum_comp σ fun i => x i 1
  have ds (f : Space → ℝ) (hf : Differentiable ℝ f) (i k) (x : Config 7) : pd (unitOf i k) (fun x => ∑ j, f (x j)) x = pd (unit k) f (x i) := by
    rw [pd_sum _ (by intros; fun_prop)]; /-> ⊢ ∑ i_1, pd (unitOf i k) (fun x => f (x i_1)) x = pd (unit k) f (x i) -/ simp [pd_particle _ _ _ (hf _)]
  have dG (i k x) : pd (unitOf i k) GG x = gD k (x i) := (ds gg (s0.differentiable (by simp)) i k x).trans (pd_gg P ..)
  have dX (i k x) : pd (unitOf i k) XX x = _ := (ds (fun y => y 1) (by fun_prop) i k x).trans (pd_coord ..)
  --> dX : ∀ (i : Fin 7) (k : Fin 3) (x : Config 7), pd (unitOf i k) XX x = if 1 = k then 1 else 0
  have en (ψ) : mol.energy ψ = ∫ x, (kk ψ x + mol.potential x * ψ x^2) := en_eq
  set C := nuclearRepulsion nuclei + cbase with hC
  have key (ψ) (h : mol.IsState ψ) : cav.groundEnergy ≤ mol.energy ψ + 0.0079^2/4 * (7/0.17 + (mol.energy ψ - C)/mult + 1/wid) := by
    obtain ⟨a, b, hP, n⟩ := h
    --> a : ContDiff ℝ (↑⊤) ψ;  b : HasCompactSupport ψ;  hP : mol.Allowed ψ
    --> n : ∫ (x : Fin 7 → Space), ψ x ^ 2 = 1
    have hψ : Test ψ := ⟨a, b⟩
    have A := ims_sq (W := fun x => mol.potential x + cd * D1 x - cq * D2 x - C - 2*mult*GG x^2) (κ := 2*mult) hψ hP sG yG (by fun_prop) w0 fun t φ hφ pφ => by
      --> t : ℝ;  φ : (Fin 7 → Space) → ℝ;  hφ : Test φ;  pφ : Pauli 4 φ
      --> ⊢ 0 ≤ ∫ (x : Config 7), kk φ x + (mol.potential x + cd * D1 x - cq * D2 x - C - 2 * mult * GG x ^ 2 + 2 * mult * (t - GG x) ^ 2) * φ x ^ 2
      have e (x) : kk φ x + (mol.potential x + cd * D1 x - cq * D2 x - C - 2*mult*GG x^2 + 2*mult*(t - GG x)^2) * φ x^2 =
        kk φ x + mol.potential x * φ x^2 + (cd * D1 x - cq * D2 x) * φ x^2 - 4*mult*t * (GG x * φ x^2) + (2*mult*t^2 - C) * φ x^2 := by ring
      simp only [e]
      --> ⊢ 0 ≤ ∫ (x : Config 7), kk φ x + mol.potential x * φ x ^ 2 + (cd * D1 x - cq * D2 x) * φ x ^ 2 - 4 * mult * t * (GG x * φ x ^ 2) + (2 * mult * t ^ 2 - C) * φ x ^ 2
      rw [integral_add (by fun_prop) (by fun_prop), integral_sub (by fun_prop) (by fun_prop), integral_add (by fun_prop) (by fun_prop), ← en, integral_const_mul, integral_const_mul]
      --> ⊢ 0 ≤ ((mol.energy φ + ∫ (a : Config 7), (cd * D1 a - cq * D2 a) * φ a ^ 2) - 4 * mult * t * ∫ (a : Config 7), GG a * φ a ^ 2) + (2 * mult * t ^ 2 - C) * ∫ (a : Config 7), φ a ^ 2
      have H (η : ℝ) (hη : η = 1 ∨ η = -1) (j) (hj : j < nj) : rad j^2 * (2*mult*∫ x, φ x^2) ≤ (mol.energy φ + (∫ x, (cd * D1 x - cq * D2 x) * φ x^2) - C * ∫ x, φ x^2)
          - 2*tt j*(2*mult*η*∫ x, GG x * φ x^2) + tt j^2 * (2*mult*∫ x, φ x^2) := by
        have B := cert M P F hj (ε := fun _ => η) (fun _ => hη) hφ pφ
        --> B : (nuclearRepulsion nuclei + elow j) * ∫ (x : Config 7), φ x ^ 2 ≤ (molecule 7 4 nuclei).energy φ + ∫ (x : Config 7), (∑ i, Vg (η * cg j) (x i)) * φ x ^ 2
        have e (c) (x : Config 7) : (∑ i, Vg c (x i)) * φ x^2 = (cd * D1 x - cq * D2 x) * φ x^2 - c * (GG x * φ x^2) := by
          simp only [Vg, sum_add_distrib, ← mul_sum, D1, D2, GG, sum_range, ← sq]; /-> ⊢ (cd * ∑ i, gD 1 (x i) + -cq * ∑ i, ∑ i_1, gD (↑i_1) (x i) ^ 2 + -c * ∑ i, gg (x i)) * φ x ^ 2 = (cd * ∑ i, gD 1 (x i) - cq * ∑ i, ∑ i_1, gD (↑i_1) (x i) ^ 2) * φ x ^ 2 - c * ((∑ i, gg (x i)) * φ x ^ 2) -/ ring
        simp only [e] at B
        --> B : … ≤ (molecule 7 4 nuclei).energy φ + ∫ (x : Config 7), (cd * D1 x - cq * D2 x) * φ x ^ 2 - η * cg j * (GG x * φ x ^ 2)
        rw [integral_sub (by fun_prop) (by fun_prop), integral_const_mul, show cg j = 4*mult*tt j by unfold tt; field_simp] at B
        --> B : … ≤ (molecule 7 4 nuclei).energy φ + ((∫ (a : Config 7), (cd * D1 a - cq * D2 a) * φ a ^ 2) - η * (4 * mult * tt j) * ∫ (a : Config 7), GG a * φ a ^ 2)
        rw [hC, mol]; /-> ⊢ … ≤ (((molecule 7 4 nuclei).energy φ + …) - (nuclearRepulsion nuclei + cbase) * ∫ (x : Fin 7 → Space), φ x ^ 2) - … + … -/ linear_combination B + (∫ x, φ x^2) * L.2.1 j hj
      have K (η : ℝ) (hη : η = 1 ∨ η = -1) (t) (ht : 0 ≤ t) := chain L (by positivity) (by
        --> e : ∀ (x : Config 7), kk φ x + (… + 2 * mult * (t✝ - GG x) ^ 2) * φ x ^ 2 = … - 4 * mult * t✝ * (GG x * φ x ^ 2) + (2 * mult * t✝ ^ 2 - C) * φ x ^ 2
        --> η : ℝ;  hη : η = 1 ∨ η = -1;  ht : 0 ≤ t
        --> ⊢ 2 * mult * η * ∫ (x : Config 7), GG x * φ x ^ 2 ≤ tt (nj - 1) * (2 * mult * ∫ (x : Fin 7 → Space), φ x ^ 2)
        have : ∫ x, η * (GG x * φ x^2) ≤ ∫ x, tt (nj-1) * φ x^2 := integral_mono (by fun_prop) (by fun_prop) fun x => by
          --> x : Config 7  ⊢ η * (GG x * φ x ^ 2) ≤ tt (nj - 1) * φ x ^ 2
          have : |GG x| ≤ tt (nj-1) := (abs_sum_le_sum_abs _ _).trans ((sum_le_sum fun i _ => gg_le P (x i)).trans (by simpa using gm))
          dsimp only; rw [← mul_assoc]; gcongr; /-> ⊢ η * GG x ≤ tt (nj - 1) -/ rcases hη with rfl | rfl <;> linarith [abs_le.1 this]
        simp only [integral_const_mul] at this
        --> this : η * ∫ (a : Config 7), GG a * φ a ^ 2 ≤ tt (nj - 1) * ∫ (a : Fin 7 → Space), φ a ^ 2
        linear_combination 2*mult*this) (H η hη) (by linarith [H (-η) (by rcases hη with rfl | rfl <;> simp) 0 n0]) ht
      --> K : ∀ (η : ℝ), η = 1 ∨ η = -1 → ∀ (t : ℝ), 0 ≤ t → 0 ≤ ((mol.energy φ + ∫ (x : Config 7), (cd * D1 x - cq * D2 x) * φ x ^ 2) - C * ∫ (x : Fin 7 → Space), φ x ^ 2) - 2 * t * (2 * mult * η * ∫ (x : Config 7), GG x * φ x ^ 2) + t ^ 2 * (2 * mult * ∫ (x : Fin 7 → Space), φ x ^ 2)
      rcases le_total 0 t with c | c
      --> c : 0 ≤ t
      · linarith [K 1 (by simp) t c]
      --> c : t ≤ 0
      · linarith [K (-1) (by simp) (-t) (by linarith)]
    --> A : 0 ≤ ((∫ (x : Config 7), kk ψ x + (mol.potential x + cd * D1 x - cq * D2 x - C - 2 * mult * GG x ^ 2) * ψ x ^ 2) + wid / 2 * ∫ (x : Config 7), kk GG x * ψ x ^ 2) + 2 * mult / (2 * wid) * ∫ (x : Config 7), ψ x ^ 2
    have B := cav_up (f := fun x => 0.0079/0.17 * (XX x - GG x)) (Z := fun x => 0.0079/0.17 * GG x) hψ hP n (by fun_prop) (fun σ x => by simp only [yG σ, yX σ]) (continuous_const.mul sG.continuous) (fun x => by ring)
    --> B : cav.groundEnergy ≤ (mol.energy ψ + 0.17 ^ 2 / 2 * ∫ (x : Config 7), (79e-4 / 0.17 * GG x) ^ 2 * ψ x ^ 2) + 85e-3 * ∫ (x : Config 7), kk (fun x => 79e-4 / 0.17 * (XX x - GG x)) x * ψ x ^ 2
    have k1 (x) : kk GG x = 1/2 * D2 x := by simp only [kk, dG, D2, ← sum_div]; /-> ⊢ (∑ i, ∑ i_1, gD (↑i_1) (x i) ^ 2) / 2 = 1 / 2 * ∑ i, ∑ k, gD (↑k) (x i) ^ 2 -/ ring
    have k2 (x) : kk (fun x => 0.0079/0.17 * (XX x - GG x)) x = (0.0079/0.17)^2/2 * (7 - 2*D1 x + D2 x) := by
      simp only [kk, pd_const_mul, pd_sub (smooth_XX.differentiable (by simp) _) (sG.differentiable (by simp) _), dG, dX, D1, D2, Fin.sum_univ_three, Fin.sum_univ_seven]
      simp; ring
    rw [en] at B ⊢
    --> B : cav.groundEnergy ≤ ((∫ (x : Config 7), kk ψ x + mol.potential x * ψ x ^ 2) + …) + …
    --> ⊢ cav.groundEnergy ≤ (∫ (x : Config 7), kk ψ x + mol.potential x * ψ x ^ 2) + 79e-4 ^ 2 / 4 * (7 / 0.17 + ((∫ (x : Config 7), kk ψ x + mol.potential x * ψ x ^ 2) - C) / mult + 1 / wid)
    simp (disch := fun_prop) only [k1, k2, mul_pow, add_mul, sub_mul, mul_assoc, integral_add, integral_sub, integral_const_mul, n] at A B ⊢
    --> A : 0 ≤ (∫ (a : Config 7), kk ψ a) + ((((∫ (a : Config 7), mol.potential a * ψ a ^ 2) + cd * ∫ (a : Config 7), D1 a * ψ a ^ 2) - cq * ∫ (a : Config 7), D2 a * ψ a ^ 2) - C * 1 - 2 * (mult * ∫ (a : Config 7), GG a ^ 2 * ψ a ^ 2)) + wid / 2 * (1 / 2 * ∫ (a : Config 7), D2 a * ψ a ^ 2) + 2 * mult / (2 * wid) * 1
    --> B : cav.groundEnergy ≤ ((∫ (a : Config 7), kk ψ a) + ∫ (a : Config 7), mol.potential a * ψ a ^ 2) + 0.17 ^ 2 / 2 * ((79e-4 / 0.17) ^ 2 * ∫ (a : Config 7), GG a ^ 2 * ψ a ^ 2) + 85e-3 * ((79e-4 / 0.17) ^ 2 / 2 * ((7 * 1 - 2 * ∫ (a : Config 7), D1 a * ψ a ^ 2) + ∫ (a : Config 7), D2 a * ψ a ^ 2))
    --> ⊢ cav.groundEnergy ≤ ((∫ (a : Config 7), kk ψ a) + ∫ (a : Config 7), mol.potential a * ψ a ^ 2) + 79e-4 ^ 2 / 4 * (7 / 0.17 + (((∫ (a : Config 7), kk ψ a) + ∫ (a : Config 7), mol.potential a * ψ a ^ 2) - C) / mult + 1 / wid)
    rw [show cq = wid/4 + mult/0.17 by unfold wid mult; ring, show cd = mult/0.085 by unfold mult; ring] at A
    --> A : 0 ≤ (∫ (a : Config 7), kk ψ a) + (((… + mult / 85e-3 * ∫ (a : Config 7), D1 a * ψ a ^ 2) - (wid / 4 + mult / 0.17) * ∫ (a : Config 7), D2 a * ψ a ^ 2) - C * 1 - …) + … + 2 * mult / (2 * wid) * 1
    refine B.trans (le_of_sub_nonneg ((mul_nonneg (show 0 ≤ 0.0079^2/4/mult by positivity) A).trans_eq ?_))
    field_simp; ring
  have p : 0 < 1 + 0.0079^2/4/mult := by positivity
  have A : (cav.groundEnergy - 0.0079^2/4 * (7/0.17 - C/mult + 1/wid)) / (1 + 0.0079^2/4/mult) ≤ mol.groundEnergy :=
    rmol.le_groundEnergy_iff_states.2 fun ψ h => by rw [div_le_iff₀ p]; /-> ψ : (Fin 7 → Space) → ℝ;  h : mol.IsState ψ  ⊢ cav.groundEnergy - 79e-4 ^ 2 / 4 * (7 / 0.17 - C / mult + 1 / wid) ≤ mol.energy ψ * (1 + 79e-4 ^ 2 / 4 / mult) -/ linear_combination key ψ h
  rw [div_le_iff₀ p, hC] at A
  --> A : cav.groundEnergy - 79e-4 ^ 2 / 4 * (7 / 0.17 - (nuclearRepulsion nuclei + cbase) / mult + 1 / wid) ≤ mol.groundEnergy * (1 + 79e-4 ^ 2 / 4 / mult)
  have B : mol.groundEnergy ≤ _ := (hf_bound U).le
  --> B : mol.groundEnergy ≤ nuclearRepulsion nuclei + eup
  change cav.groundEnergy - mol.groundEnergy ≤ _
  --> ⊢ cav.groundEnergy - mol.groundEnergy ≤ upper
  unfold upper; /-> ⊢ cav.groundEnergy - mol.groundEnergy ≤ 79e-4 ^ 2 / 4 * (7 / 0.17 + (eup - cbase) / mult + 1 / wid) -/ linear_combination A + 0.0079^2/4/mult * B
end Cv
end
end

-- Module Main
def Main.Facts : Prop :=
  (Numerics.«upper» < (0.0004933025 : ℝ)) ∧
  True
theorem Facts.Pot (h : _root_.Facts) : Pot.Facts :=
  ⟨h.1, h.2.1, h.2.2.1, h.2.2.2.1, trivial⟩
theorem Facts.Mesh (h : _root_.Facts) : Mesh.Facts := …  -- left out, as it's much like another proof
theorem Facts.HF (h : _root_.Facts) : HF.Facts :=
  ⟨h.2.2.2.2.2.2.2.2.2.2.1, h.2.2.2.2.2.2.2.2.2.2.2.1, h.2.2.2.2.2.2.2.2.2.2.2.2.1, trivial⟩
theorem Facts.Cert (h : _root_.Facts) : Cert.Facts :=
  ⟨h.2.2.2.2.2.2.2.2.2.2.2.2.2.1, trivial⟩
theorem Facts.Last (h : _root_.Facts) : Last.Facts := …  -- left out, as it's much like another proof
theorem Facts.Main (h : _root_.Facts) : Main.Facts :=
  ⟨h.2.2.2.2.2.2.2.2.2.2.2.2.2.2.2.2.2.1, trivial⟩
section
theorem main : Facts → Claim (0) ∧ ¬Claim (0.0004933025) := fun h =>
  ⟨sub_nonneg.2 (Cv.rcav.le_groundEnergy_iff.2 Cv.cav_low), not_le.2 ((Cv.final h.Pot h.Mesh h.Cert h.HF h.Last).trans_lt (lt_of_lt_of_eq h.Main.1 (by norm_num)))⟩
end
```
